# The best site for an oxygen atom on KO: bounds proved in Lean

## Problem

I want rigorous lower and upper bounds on the infimum of the ground-state energy of KO (27 electrons) together with an oxygen atom, in hartree, over all positions of the added nucleus. The other nuclei stay at the positions that the Lean file below lists in bohr. The Hamiltonian is the nonrelativistic Coulomb one, with point nuclei clamped at each geometry, and the energy includes their repulsion.

## Result

The exact value is between -807.632 and -748.772. The bounds differ by 7.3% of the size of the lower one.

## The claim in Lean 4

```lean
import Mathlib

open MeasureTheory

abbrev Space := EuclideanSpace ℝ (Fin 3)

/-- `N` quantum particles: their masses, their potential energy, and a condition on their wave function. -/
structure Particles (N : ℕ) where
  mass : Fin N → ℝ
  potential : (Fin N → Space) → ℝ
  Allowed : ((Fin N → Space) → ℝ) → Prop

def Particles.IsState {N : ℕ} (S : Particles N) (ψ : (Fin N → Space) → ℝ) : Prop :=
  ContDiff ℝ (⊤ : ℕ∞) ψ ∧ HasCompactSupport ψ ∧ S.Allowed ψ ∧ ∫ x, ψ x ^ 2 = 1

noncomputable def kinetic {N : ℕ} (mass : Fin N → ℝ) (ψ : (Fin N → Space) → ℝ)
    (x : Fin N → Space) : ℝ :=
  ∑ i, ∑ k, fderiv ℝ ψ x (Pi.single i (EuclideanSpace.single k 1)) ^ 2 / (2 * mass i)

noncomputable def Particles.energy {N : ℕ} (S : Particles N) (ψ : (Fin N → Space) → ℝ) : ℝ :=
  ∫ x, (kinetic S.mass ψ x + S.potential x * ψ x ^ 2)

noncomputable def Particles.groundEnergy {N : ℕ} (S : Particles N) : ℝ :=
  sInf (S.energy '' {ψ | S.IsState ψ})

/-- The Pauli principle for electrons, of which the first `up` have spin up and the rest spin down. -/
def Pauli {N : ℕ} (up : ℕ) (ψ : (Fin N → Space) → ℝ) : Prop :=
  ∀ i j : Fin N, i ≠ j → (i.val < up ↔ j.val < up) → ∀ x, ψ (x ∘ Equiv.swap i j) = -ψ x

/-- The Coulomb energy of electrons at `x`, among nuclei given as (charge, position). -/
noncomputable def coulomb {N : ℕ} (nuclei : List (ℝ × Space)) (x : Fin N → Space) : ℝ :=
  ∑ i, ((∑ j ∈ Finset.Iio i, 1 / ‖x i - x j‖) - (nuclei.map fun n => n.1 / ‖x i - n.2‖).sum)

/-- The Coulomb repulsion of the nuclei, with each pair counted once. -/
noncomputable def nuclearRepulsion : List (ℝ × Space) → ℝ
  | [] => 0
  | n :: rest => (rest.map fun m => n.1 * m.1 / ‖n.2 - m.2‖).sum + nuclearRepulsion rest

/-- `N` electrons, `up` of them with spin up, among fixed nuclei. -/
noncomputable def molecule (N up : ℕ) (nuclei : List (ℝ × Space)) : Particles N where
  mass _ := 1
  potential x := coulomb nuclei x + nuclearRepulsion nuclei
  Allowed := Pauli up

/-- The same particles, with a further condition on their wave function. -/
def Particles.restrict {N : ℕ} (S : Particles N) (P : ((Fin N → Space) → ℝ) → Prop) : Particles N :=
  { S with Allowed := fun ψ => S.Allowed ψ ∧ P ψ }

/-- The same particles, with `V` added to their potential energy. -/
def Particles.perturb {N : ℕ} (S : Particles N) (V : (Fin N → Space) → ℝ) : Particles N :=
  { S with potential := fun x => S.potential x + V x }

/-- The energy levels, by the min-max principle. They are counted from 0, with multiplicity. -/
noncomputable def Particles.level {N : ℕ} (S : Particles N) (k : ℕ) : ℝ :=
  sInf {E | ∃ ψ : Fin (k + 1) → (Fin N → Space) → ℝ, ∀ c : Fin (k + 1) → ℝ, ∑ a, c a ^ 2 = 1 →
    S.IsState (∑ a, c a • ψ a) ∧ S.energy (∑ a, c a • ψ a) ≤ E}

noncomputable def mean {N : ℕ} (f ψ : (Fin N → Space) → ℝ) : ℝ :=
  ∫ x, f x * ψ x ^ 2

/-- The value of `A` in the ground state, or its least value if there are several: the lower limit of
`A ψ` as the energy of `ψ` tends to the lowest. -/
noncomputable def Particles.groundValue {N : ℕ} (S : Particles N) (A : ((Fin N → Space) → ℝ) → ℝ) : ℝ :=
  sSup {a | ∃ ε > 0, ∀ ψ, S.IsState ψ → S.energy ψ ≤ S.groundEnergy + ε → a ≤ A ψ}

noncomputable def nuclei : List (ℝ × Space) :=
  [(19, !₂[0, 0, -1.202]), (8, !₂[0, 0, 2.856])]

noncomputable def quantity : ℝ :=
  sInf ((fun p => (molecule 35 18 ((8, p) :: nuclei)).groundEnergy) '' {p | ∀ n ∈ nuclei, p ≠ n.2})

def Claim (bound : ℝ) : Prop :=
  bound ≤ quantity
```

## Numerical facts

These assertions were checked in ball arithmetic. The proof assumes them, as the proposition `Facts` about exact real numbers, with their definitions in the namespace `Numerics`. A body of `...` stands for an array in the certificate.

```python
bits = 64
def nc() -> Nat: ...
def ns() -> Nat: ...
def nx() -> Nat: ...
def nbp0() -> Nat: ...
def ty(i: Nat) -> Nat: ...
def fl(i: Nat) -> Nat: ...
def nb(i: Nat) -> Nat: ...
def jc(i: Nat) -> Nat: ...
def jk(i: Nat) -> Nat: ...
def ja(i: Nat) -> Nat: ...
def jb(i: Nat) -> Nat: ...
def nm(i: Nat) -> Nat: ...
def sg(i: Nat) -> Nat: ...
def am(i: Nat) -> Nat: ...
def aN(i: Nat) -> Nat: ...
def an(i: Nat) -> Nat: ...
def eo(i: Nat) -> Nat: ...
def xo(i: Nat) -> Nat: ...
def mo(i: Nat) -> Nat: ...
def wo(i: Nat) -> Nat: ...
def to(i: Nat) -> Nat: ...
def bo(i: Nat) -> Nat: ...
def tn(i: Nat, j: Nat) -> Nat: ...
def nmo(i: Nat, j: Nat) -> Nat: ...
def ZN(i: Nat, j: Nat) -> Nat: ...
def cover(i: Nat, j: Nat) -> Nat: ...
def sid(i: Nat, j: Nat, k: Nat) -> Nat: ...
def la(i: Nat) -> Real: ...
def lb(i: Nat) -> Real: ...
def lc(i: Nat) -> Real: ...
def dd(i: Nat) -> Real: ...
def db(i: Nat) -> Real: ...
def dA(i: Nat) -> Real: ...
def mm(i: Nat) -> Real: ...
def ka(i: Nat) -> Real: ...
def kn(i: Nat) -> Real: ...
def lam(i: Nat) -> Real: ...
def xd(i: Nat) -> Real: ...
def ed(i: Nat) -> Real: ...
def md(i: Nat) -> Real: ...
def cap(i: Nat) -> Real: ...
def trs(i: Nat) -> Real: ...
def bp(i: Nat) -> Real: ...
def zc0(i: Nat, j: Nat) -> Real: ...
def tk(i: Nat, j: Nat) -> Real: ...
def gd(i: Nat, j: Nat) -> Real: ...
def gcd(i: Nat, j: Nat) -> Real: ...
def omd(i: Nat, j: Nat) -> Real: ...
def AA(i: Nat, j: Nat) -> Real: ...
def qq(i: Nat, j: Nat, k: Nat) -> Real: ...
def bb(i: Nat, j: Nat, k: Nat) -> Real: ...
def zc(i: Nat, j: Nat, k: Nat) -> Real: ...
def ad(i: Nat, j: Nat, k: Nat) -> Real: ...
def target() -> Real: ...
def ng() -> Nat: ...
def gw(i: Nat) -> Real: ...
def gs(i: Nat) -> Nat: ...
def gp(i: Nat, j: Nat) -> Real: ...
def cf(i: Nat, j: Nat) -> Real: ...
@table(32768)
def nd(i: Nat) -> Real:
    return (real(i)/12288)**2
def fnd(x: Real, k: Nat, i: Nat) -> Nat:
    return i if k==0 else (fnd(x,k-1,i+2**(k-1)) if nd(i+2**(k-1))<=x else fnd(x,k-1,i))
def ix(x: Real) -> Nat:
    return fnd(x,15,0)
def zf(c: Nat, t: Nat, r: Real) -> Real:
    return zc0(c,t)+sum(zc(c,t,k)*max(kn(k)-r,0) for k in range(100))
@table(nc(),3,32768)
def zt(c: Nat, t: Nat, i: Nat) -> Real:
    return zf(c,t,nd(i))
assert all(0<=zc0(c,t) and all(0<=zc(c,t,k) for k in range(100)) and 0<mm(c) and all(0<=qq(c,t,k) and 0<bb(c,t,k) for k in range(11)) and sum(qq(c,t,k) for k in range(11))<=ZN(c,t) for c in range(nc()) for t in range(3))
def sw(w: Real) -> Real:
    return 1/(2*pi*w**2)
def scr(c: Nat, t: Nat, r: Real, a: Real) -> Real:
    return ZN(c,t)-sum(qq(c,t,k)*erf(r/sqrt(sw(mm(c)+a)+bb(c,t,k))) for k in range(11))
assert all(scr(c,t,nd(32767),0)<=zc0(c,t) and all(0<=ad(c,t,i//32) and scr(c,t,nd(i),ad(c,t,i//32))+ad(c,t,i//32)*nd(i+1)<=zt(c,t,i+1) for i in range(32767)) for c in range(nc()) for t in range(3))
def gP(c: Nat, i: Nat) -> Real:
    return gd(c,i//16)
def gC(c: Nat, i: Nat) -> Real:
    return gcd(c,i//16)
def om(c: Nat, i: Nat) -> Real:
    return omd(c,i//16)
assert all(all(gP(c,i+1)<=gP(c,i) and gC(c,i)<=gC(c,i+1) and om(c,i+1)<=om(c,i) for i in range(32767)) and 0<=om(c,32767) and 0<=gC(c,0) and 0<la(c) and la(c)<lb(c) and 0<lc(c) for c in range(nc()))
def th(c: Nat, u: Real) -> Real:
    return sum(tk(c,k)*(max(nd(tn(c,k))**2-u,0)**2/2) for k in range(7))
def ts(c: Nat, u: Real) -> Real:
    return sum(tk(c,k)*max(nd(tn(c,k))**2-u,0) for k in range(7))
def sm(c: Nat, i: Nat) -> Real:
    return max(abs(ts(c,nd(i)**2)),abs(ts(c,nd(i+1)**2)))
def ce(c: Nat, i: Nat) -> Real:
    return 2*(sm(c,i)*(nd(i+1)**2-nd(i)**2))
def c2(c: Nat, i: Nat) -> Real:
    return sin(th(c,nd(i)**2))**2
def vu(c: Nat, t: Nat, r: Real) -> Real:
    return zt(c,t,ix(r))/r
def cw(c: Nat, i: Nat) -> Real:
    return vu(c,0,dA(c)-nd(i+1))+vu(c,1,dd(c)-nd(i+1))-gC(c,i)+gP(c,i)
def slack(c: Nat, i: Nat) -> Real:
    return gP(c,i)-2*(nd(i+1)*sm(c,i))**2-c2(c,i)*cw(c,i)-ce(c,i)*abs(cw(c,i))
assert all(c==0 or (0<nb(c) and nb(c)<=32767 and nd(nb(c))<dd(c) and nd(nb(c))<dA(c) and all(tn(c,k)<=nb(c) for k in range(7)) and all((0<=slack(c,i) and max(1-1.00002*(c2(c,i)-ce(c,i)),0)*zt(c,2,i)<=slack(c,i)*nd(i) and c2(c,i)+ce(c,i)<=om(c,i)) if i<nb(c) else zt(c,2,i)<=gP(c,i)*nd(i) for i in range(32768))) for c in range(nc()))
def xx(p: Nat, a: Nat) -> Real:
    return xd(xo(p)+a)
def ee(p: Nat, i: Nat, a: Nat) -> Real:
    return ed(eo(p)+i*aN(p)+a)
def hh(p: Nat, a: Nat) -> Real:
    return xx(p,a+1)-xx(p,a)
def xc(p: Nat, a: Nat) -> Real:
    return (xx(p,a)+xx(p,a+1))/2
def aw(g: Nat, x: Real) -> Real:
    return x**2-1 if g==1 else 1-x**2
def al(p: Nat, a: Nat) -> Real:
    return aw(sg(p),xx(p,a))-(hh(p,a-1)**2 if sg(p)==1 and 0<a else 0)
def gam(p: Nat, a: Nat) -> Real:
    return lam(p)*hh(p,a)**2/max(al(p,a)+al(p,a+1),6*min(al(p,a),al(p,a+1)))
def ww(p: Nat, a: Nat) -> Real:
    return hh(p,a)/2/(1-gam(p,a))
def kk(p: Nat, a: Nat) -> Real:
    return al(p,a)/(ww(p,a-1)+ww(p,a)) if 0<a and a<aN(p) else 0
def ab(p: Nat, a: Nat) -> Real:
    return (aw(sg(p),xx(p,a))+aw(sg(p),xx(p,a+1)))/2+hh(p,a)**2/6
assert all(0<lam(p) and 0<aN(p) and all(0<hh(p,a) and 0<al(p,a)+al(p,a+1) and 0<=al(p,a) and 0<=al(p,a+1) and gam(p,a)<1 for a in range(aN(p))) and all(0<=AA(p,i) for i in range(an(p))) for p in range(nx()))
assert all(psd(an(p),lambda i,j:(1.0 if i==j else 0)-sum(hh(p,a)*(ee(p,i,a)*ee(p,j,a)) for a in range(aN(p)))) for p in range(nx()))
assert all(psd(aN(p),lambda a,b:(kk(p,a)+kk(p,a+1)+hh(p,a)*(real(am(p))**2/ab(p,a)-lam(p)) if a==b else 0)-(2*kk(p,a+1) if a+1==b else 0)+hh(p,a)*hh(p,b)*sum(AA(p,i)*(ee(p,i,a)*ee(p,i,b)) for i in range(an(p)))) for p in range(nx()))
def le(c: Nat, k: Nat) -> Real:
    return la(c) if k==0 else (lb(c) if k==1 else lc(c))
@table(nc(),3)
def be(c: Nat, k: Nat) -> Real:
    return 1/(2*lc(c)) if k==2 else 2*(la(c)+lb(c)-le(c,k))/(la(c)+lb(c))**2
def z1(c: Nat, k: Nat, r: Real) -> Real:
    return 1.00002*zt(c,2,ix(le(c,k)*r)) if k==2 else zt(c,0,ix(le(c,k)*r))
def z2(c: Nat, k: Nat, r: Real) -> Real:
    return 0 if k==2 else zt(c,1,ix(le(c,k)*r))
def GS(c: Nat, k: Nat, p0: Real, p1: Real, q0: Real, q1: Real) -> Real:
    return (gC(c,ix(lc(c)*p1)) if ix(lc(c)*p0)<nb(c) else -1000) if k==2 else gP(c,ix(max(max(dd(c)-lb(c)*q1,dA(c)-lb(c)*p1),la(c)*q0-db(c) if fl(c)==1 else 0)))
def GO(c: Nat, k: Nat, r: Real) -> Real:
    return (gC(c,32767) if ix(lc(c)*r)<nb(c) else -1000) if k==2 else gP(c,ix(la(c)*r-db(c) if fl(c)==1 else 0))
def iv(F: Real, d: Real) -> Real:
    return F/(F*F-d*d) if d<F else -1
def wc(L: Real, B: Real, p: Real, q: Real, H: Real, a0: Real, a1: Real, b0: Real, b1: Real, G: Real) -> Real:
    a=(a0+a1)/2
    b=(b0+b1)/2
    u=(a0-a1)/2
    v=(b0-b1)/2
    return iv(L-(q*a+p*b+G*p*q+H*(abs(u)+abs(v)+abs(G)*H))/B,(abs(H*(b+G*q)-q*u)+abs(H*(a+G*p)-p*v))/B)
def wd(c: Nat, k: Nat, L: Real, p: Real, q: Real, H: Real) -> Real:
    return wc(L,be(c,k),p,q,H,z1(c,k,p-H),z1(c,k,p+H),z2(c,k,q-H),z2(c,k,q+H),le(c,k)*(GS(c,k,p-H,p+H,q-H,q+H)-ka(c)))
def od(p: Real, q: Real, H: Real) -> Real:
    return iv(p*q-H*H,H*(p+q))
def ow(c: Nat, k: Nat, r: Real) -> Real:
    return om(c,ix(lc(c)*r)) if k==2 else 1
def N1(s: Nat) -> Nat:
    return aN(ja(s))
def N2(s: Nat) -> Nat:
    return aN(jb(s))
def n1(s: Nat) -> Nat:
    return an(ja(s))
def n2(s: Nat) -> Nat:
    return an(jb(s))
def nn(s: Nat) -> Nat:
    return n1(s)*n2(s)
def pc(s: Nat, a: Nat, b: Nat) -> Real:
    return xc(ja(s),a)+xc(jb(s),b)
def qc(s: Nat, a: Nat, b: Nat) -> Real:
    return xc(ja(s),a)-xc(jb(s),b)
def Hc(s: Nat, a: Nat, b: Nat) -> Real:
    return (hh(ja(s),a)+hh(jb(s),b))/2
def off(t: Nat, s: Nat) -> Nat:
    return wo(s) if t==0 else (to(s) if t==1 else bo(s))
def loc(t: Nat, x: Nat, k: Nat, s: Nat) -> Nat:
    return s if k==0 else (loc(t,x,k-1,s+2**(k-1)) if off(t,s+2**(k-1))<=x else loc(t,x,k-1,s))
assert all(all(loc(0,wo(s)+(a*N2(s)+b),11,0)==s for a in range(N1(s)) for b in range(N2(s))) and all(loc(1,to(s)+(a*N1(s)+b),11,0)==s for a in range(n2(s)*n2(s)) for b in range(N1(s))) and all(loc(2,bo(s)+(a*nn(s)+b),11,0)==s for a in range(nn(s)) for b in range(nn(s))) for s in range(ns()))
def W0(s: Nat, a: Nat, b: Nat) -> Real:
    return hh(ja(s),a)*hh(jb(s),b)*wd(jc(s),jk(s),lam(ja(s)),pc(s,a,b),qc(s,a,b),Hc(s,a,b))
@table(wo(ns()))
def W1(x: Nat) -> Real:
    s=loc(0,x,11,0)
    return W0(s,(x-wo(s))//N2(s),(x-wo(s))%N2(s))
def WW(s: Nat, a: Nat, b: Nat) -> Real:
    return W1(wo(s)+(a*N2(s)+b))
def T0(s: Nat, k: Nat, l: Nat, a: Nat) -> Real:
    return sum(W1(wo(s)+(a*N2(s)+b))*ed(eo(jb(s))+k*N2(s)+b)*ed(eo(jb(s))+l*N2(s)+b) for b in range(N2(s))) if k<=l else 0
@table(to(ns()))
def T1(x: Nat) -> Real:
    s=loc(1,x,11,0)
    return T0(s,(x-to(s))//N1(s)//n2(s),(x-to(s))//N1(s)%n2(s),(x-to(s))%N1(s))
def B0(s: Nat, i: Nat, j: Nat) -> Real:
    u=i//n2(s)
    v=j//n2(s)
    w=min(i%n2(s),j%n2(s))*n2(s)+max(i%n2(s),j%n2(s))
    return sum(T1(to(s)+(w*N1(s)+a))*ed(eo(ja(s))+u*N1(s)+a)*ed(eo(ja(s))+v*N1(s)+a) for a in range(N1(s))) if i<=j else 0
@table(bo(ns()))
def B1(x: Nat) -> Real:
    s=loc(2,x,11,0)
    return B0(s,(x-bo(s))//nn(s),(x-bo(s))%nn(s))
def BB(s: Nat, i: Nat, j: Nat) -> Real:
    return B1(bo(s)+(min(i,j)*nn(s)+max(i,j)))
def MM(s: Nat, k: Nat, i: Nat) -> Real:
    return md(mo(s)+k*nn(s)+i)
def DD(s: Nat, i: Nat) -> Real:
    return max(AA(ja(s),i//n2(s))+AA(jb(s),i%n2(s))-lam(jb(s)),cap(s))
@table(ns(),24,480)
def BM(s: Nat, k: Nat, i: Nat) -> Real:
    return sum(BB(s,i,j)*MM(s,k,j) for j in range(nn(s))) if k<nm(s) and i<nn(s) else 0
def BE(s: Nat, i: Nat, j: Nat) -> Real:
    return BB(s,i,j)*DD(s,j)-sum(BM(s,k,i)*MM(s,k,j) for k in range(nm(s)))
@table(ns(),24,480)
def ME(s: Nat, k: Nat, j: Nat) -> Real:
    return sum(MM(s,k,i)*BE(s,i,j) for i in range(nn(s))) if k<nm(s) and j<nn(s) else 0
assert all(psd(nn(s),lambda i,j:(DD(s,i) if i==j else 0)-sum(MM(s,k,i)*MM(s,k,j) for k in range(nm(s)))-(DD(s,i)*BE(s,i,j)-sum(MM(s,k,i)*ME(s,k,j) for k in range(nm(s))))) for s in range(ns()))
def OO(s: Nat, a: Nat, b: Nat) -> Real:
    return 0 if a==0 else hh(ja(s),a)*hh(jb(s),b)*od(pc(s,a,b),qc(s,a,b),Hc(s,a,b))*ow(jc(s),jk(s),pc(s,a,b)-Hc(s,a,b))
def trr(s: Nat, a: Nat) -> Real:
    @table(nm(s),n2(s))
    def P(k: Nat, l: Nat) -> Real:
        return sum(MM(s,k,i*n2(s)+l)*ee(ja(s),i,a) for i in range(n1(s)))
    return sum(OO(s,a,b)*sum(sum(P(k,l)*ed(eo(jb(s))+l*N2(s)+b) for l in range(n2(s)))**2 for k in range(nm(s))) for b in range(N2(s)))
assert all(ja(s)<nx() and jb(s)<nx() and sg(ja(s))==1 and sg(jb(s))==0 and xx(ja(s),0)==1 and xx(jb(s),0)==-1 and xx(jb(s),N2(s))==1 and all(AA(ja(s),i)<=lam(jb(s)) and ee(ja(s),i,0)==0 for i in range(n1(s))) and all(0<WW(s,a,b) and (a==0 or 0<od(pc(s,a,b),qc(s,a,b),Hc(s,a,b))) for a in range(N1(s)) for b in range(N2(s))) and sum(trr(s,a) for a in range(N1(s)))<=trs(s) for s in range(ns()))
def XX(c: Nat, k: Nat) -> Real:
    return xx(ja(sid(c,k,0)),N1(sid(c,k,0)))
assert all(0<be(c,k) and 1<XX(c,k) and (z1(c,k,XX(c,k)-1)+z2(c,k,XX(c,k)-1))/(XX(c,k)-1)+le(c,k)*(GO(c,k,XX(c,k)-1)-ka(c))<=0 and nm(sid(c,k,nmo(c,k)))==0 and all(sid(c,k,m)<ns() and jc(sid(c,k,m))==c and jk(sid(c,k,m))==k and am(ja(sid(c,k,m)))==m and am(jb(sid(c,k,m)))==m and xx(ja(sid(c,k,m)),N1(sid(c,k,m)))==XX(c,k) for m in range(nmo(c,k)+1)) for c in range(nc()) for k in range(3))
@table(nc(),3)
def TJ(c: Nat, k: Nat) -> Real:
    return trs(sid(c,k,0))+2*sum(trs(sid(c,k,m+1)) for m in range(nmo(c,k)))
def YY(c: Nat, t: Nat, u: Nat, r: Real) -> Real:
    return real(ZN(c,t))*ZN(c,u)-sum(qq(c,t,k)*qq(c,u,l)*erf(r/sqrt(bb(c,t,k)+bb(c,u,l))) for k in range(11) for l in range(11))
def SE(c: Nat, t: Nat) -> Real:
    return sum(qq(c,t,k)*qq(c,t,l)*(1/sqrt(pi*(bb(c,t,k)+bb(c,t,l)))) for k in range(11) for l in range(11))
@table(nc())
def CC(c: Nat) -> Real:
    return (YY(c,1,2,db(c))/db(c) if fl(c)==1 else 0)-35*(mm(c)+ka(c))-SE(c,0)-SE(c,1)-SE(c,2)-2*(be(c,2)*TJ(c,2)/lc(c))
def lt(c: Nat, i: Nat) -> Real:
    return la(c)+(lb(c)-la(c))*(real(i)/500)
def EL(c: Nat, l: Real) -> Real:
    return (CC(c)-target())*l-2*(((lb(c)-l)*(be(c,0)*TJ(c,0))+(l-la(c))*(be(c,1)*TJ(c,1)))/(lb(c)-la(c)))
assert all(c==0 or (all(0<=YY(c,0,1,2*lt(c,i+1))/2+min(EL(c,lt(c,i)),EL(c,lt(c,i+1))) for i in range(500))) for c in range(nc()))
def EN() -> Real:
    return -35*ka(0)-2*(be(0,2)*TJ(0,2)/lc(0))
assert 0<nc() and 35<=zc0(0,2) and nb(0)==32768 and 1<=om(0,32767) and bp(0)==0 and target()<=0
def okb(c: Nat, i: Nat, j: Nat) -> Nat:
    return 1 if i<nbp0() and 2*la(c)<=bp(i) and bp(i+1)<=2*lb(c) and dd(c)<=bp(j) and (fl(c)!=1 or (j<nbp0() and bp(j+1)<=db(c))) and dA(c)<=4.058 else 0
def okc(c: Nat, i: Nat, j: Nat) -> Nat:
    return 1 if 0<c and c<nc() and ZN(c,1)==8 and ((ZN(c,0)==19 and ZN(c,2)==8 and okb(c,i,j)==1) or (ZN(c,0)==8 and ZN(c,2)==19 and okb(c,j,i)==1) or (ZN(c,0)==19 and ZN(c,2)==8 and 2*la(c)<=4.058 and 4.058<=2*lb(c) and fl(c)!=1 and dA(c)<=bp(i) and dd(c)<=bp(j))) else 0
assert all(okc(cover(i,j),i,j)==1 or (i<nbp0() and j<nbp0() and bp(i+1)+bp(j+1)<4.058) or (i<nbp0() and target()<=EN()+152/bp(i+1)) or (j<nbp0() and target()<=EN()+64/bp(j+1)) for i in range(nbp0()+1) for j in range(nbp0()+1))
def d2(a: Nat, b: Nat) -> Real:
    return sum((gp(a,k)-gp(b,k))**2 for k in range(3))
@table(ng(),ng())
def ps(a: Nat, b: Nat) -> Real:
    return gw(a)*gw(b)/(gw(a)+gw(b))
@table(ng(),ng(),3)
def pp(a: Nat, b: Nat, k: Nat) -> Real:
    return (gw(b)*gp(a,k)+gw(a)*gp(b,k))/(gw(a)+gw(b))
@table(ng(),ng())
def SS(a: Nat, b: Nat) -> Real:
    return exp(-d2(a,b)/(gw(a)+gw(b)))/sqrt(pi*(gw(a)+gw(b)))**3
def HB(s: Real, r: Real) -> Real:
    return 2/sqrt(pi*s)*boys(0,r/s)
def HF(s: Real, r: Real) -> Real:
    return HB(s,r) if r<0.00000000001 else erf(sqrt(r)/sqrt(s))/sqrt(r)
def VN(a: Nat, b: Nat, x: Real, y: Real, z: Real) -> Real:
    return HF(ps(a,b),(pp(a,b,0)-x)**2+(pp(a,b,1)-y)**2+(pp(a,b,2)-z)**2)
@table(ng(),ng())
def H1(a: Nat, b: Nat) -> Real:
    return SS(a,b)*(3/(gw(a)+gw(b))-2*d2(a,b)/(gw(a)+gw(b))**2-8*VN(a,b,2.4,0,2.1)-19*VN(a,b,0,0,-1.202)-8*VN(a,b,0,0,2.856))
@table(35,ng())
def SC(i: Nat, a: Nat) -> Real:
    return sum(SS(a,b)*cf(i,b) for b in range(ng()))
@table(35,ng())
def CO(i: Nat, a: Nat) -> Real:
    return cf(i,a)-sum((sum(CO(j,b)*SC(i,b) for b in range(ng())) /sum(CO(j,b)*SC(j,b) for b in range(ng()))*CO(j,a) if gs(i)==gs(j) else 0) for j in range(i))
@table(35)
def NO(i: Nat) -> Real:
    return sum(CO(i,a)*CO(i,b)*SS(a,b) for a in range(ng()) for b in range(ng()))
@table(35,ng())
def CN(i: Nat, a: Nat) -> Real:
    return CO(i,a)/sqrt(NO(i))
@table(2,ng(),ng())
def PP(t: Nat, a: Nat, b: Nat) -> Real:
    return sum((CN(i,a)*CN(i,b) if gs(i)==t else 0) for i in range(35))
@table(ng(),ng())
def PT(a: Nat, b: Nat) -> Real:
    return PP(0,a,b)+PP(1,a,b)
def ER(a: Nat, b: Nat, c: Nat, d: Nat) -> Real:
    return SS(a,b)*SS(c,d)*HF(ps(a,b)+ps(c,d),sum((pp(a,b,k)-pp(c,d,k))**2 for k in range(3)))
def GM(a: Nat, b: Nat, c: Nat, d: Nat) -> Real:
    return PT(a,b)*PT(c,d)-PP(0,a,d)*PP(0,b,c)-PP(1,a,d)*PP(1,b,c)
def EA(a: Nat, b: Nat, c: Nat, d: Nat) -> Real:
    return ER(a,b,c,d)*GM(a,b,c,d)
def EB(a: Nat, b: Nat, c: Nat, d: Nat) -> Real:
    return ER(a,b,c,d)*(GM(a,b,c,d)+GM(a,b,d,c))
@table(ng(),ng())
def E2(a: Nat, b: Nat) -> Real:
    return sum(sum(EB(a,b,c,d) for d in range(c))+EA(a,b,c,c) for c in range(ng())) if b<=a else 0
assert all(0<gw(a) for a in range(ng())) and all(gs(i)==(0 if i<18 else 1) and 0<NO(i) for i in range(35))
def upper() -> Real: ...
assert show(sum(PT(a,b)*H1(a,b)+E2(max(a,b),min(a,b))/2 for a in range(ng()) for b in range(ng())) +152/sqrt(2.4**2+3.302**2)+64/sqrt(2.4**2+0.756**2)+152/4.058)<upper()
assert -807.632<=target() and upper()<=-748.772
```

The certificate's arrays, by value or by size: nc = 73; kn: 100; target = -807.631999999; ng = 146; gw: 146; gp: 146 × 3; cf: 35 × 146; gs = [0, 0, 0, 0, 0, 0, 0, 0, 0, 0, 0, 0, 0, 0, 0, 0, 0, 0, 1, 1, 1, 1, 1, 1, 1, 1, 1, 1, 1, 1, 1, 1, 1, 1, 1]; upper = -748.7721; ty = [0]; la: 73; lb: 73; lc: 73; dd: 73; db: 73; dA: 73; mm: 73; ka: 73; nb: 73; tn: 73 × 7; tk: 73 × 7; gd: 73 × 2048; gcd: 73 × 2048; omd: 73 × 2048; qq: 73 × 3 × 11; ZN: 73 × 3; fl: 73; zc0: 73 × 3; zc: 73 × 3 × 100; ad: 73 × 3 × 1024; bb: 73 × 3 × 11; nmo: 73 × 3; ns = 745; nx = 268; sid: 73 × 3 × 14; jc: 745; jk: 745; ja: 745; jb: 745; nm: 745; sg: 268; am: 268; aN: 268; an: 268; eo: 269; xo: 269; mo: 746; wo: 2794; to: 2794; bo: 2794; lam: 268; xd: 58643; ed: 719404; md: 326906; cap: 745; trs: 745; AA: 268 × 22; bp: 99; nbp0 = 98; cover: 99 × 99.

The calls to `show` printed:

```text
[-748.7738734048240835106114 +/- 1.14e-3]
```

## Proof

Comments that start with `-->` or `/->` are Lean's own output: what is new in the first goal and its hypotheses before the next tactic, apart from very long entries. In them, … is a subterm that hasn't changed since that goal or hypothesis was last shown.

```lean
open Numerics Set Real
noncomputable section
set_option maxHeartbeats 1000000
notation "rg" => Finset.range
section
variable {X Y Z : Type} [MetricSpace X] [MetricSpace Y] [MetricSpace Z] [MeasurableSpace X] [MeasurableSpace Y] [MeasurableSpace Z]
@[fun_prop] structure Nice (f : X → Y) : Prop where
  m : Measurable f
  b : ∀ s, Bornology.IsBounded s → Bornology.IsBounded (f '' s)
@[fun_prop] lemma nice_id : Nice (fun x : X => x) := ⟨measurable_id, by simp⟩
@[fun_prop] lemma nice_const (y : Y) : Nice (fun _ : X => y) := ⟨measurable_const, fun s _ => (Bornology.isBounded_singleton (x:=y)).subset (by rintro _ ⟨_,_,rfl⟩; /-> w✝ : X;  left✝ : w✝ ∈ s  ⊢ (fun x => y) w✝ ∈ {y} -/ rfl)⟩
@[fun_prop] lemma Nice.comp {g : Y → Z} {f : X → Y} (a : Nice g) (b : Nice f) : Nice (fun x => g (f x)) :=
  ⟨a.m.comp b.m, fun s h => by simpa [image_image] using a.b _ (b.b s h)⟩
@[fun_prop] lemma Nice.pair {g : X → Z} {f : X → Y} (a : Nice f) (b : Nice g) : Nice (fun x => (f x, g x)) :=
  ⟨a.m.prodMk b.m, fun s h => ((a.b s h).prod (b.b s h)).subset (by rintro _ ⟨x,h,rfl⟩; /-> x : X;  h : x ∈ s  ⊢ (fun x => (f x, g x)) x ∈ (f '' s) ×ˢ (g '' s) -/ exact ⟨⟨x,h,rfl⟩,x,h,rfl⟩)⟩
@[fun_prop] lemma Nice.fst {f : X → Y × Z} (a : Nice f) : Nice (fun x => (f x).1) := Nice.comp ⟨measurable_fst, fun _ h => h.image_fst⟩ a
@[fun_prop] lemma Nice.snd {f : X → Y × Z} (a : Nice f) : Nice (fun x => (f x).2) := Nice.comp ⟨measurable_snd, fun _ h => h.image_snd⟩ a
@[fun_prop] lemma Continuous.nice [ProperSpace X] [BorelSpace X] [BorelSpace Y] {f : X → Y} (a : Continuous f) : Nice f :=
  ⟨a.measurable, fun s h => (h.isCompact_closure.image a).isBounded.subset (image_mono subset_closure)⟩
variable {f g : X → ℝ}
@[fun_prop] lemma Nice.add (a : Nice f) (b : Nice g) : Nice (fun x => f x + g x) := (continuous_add (M:=ℝ)).nice.comp (a.pair b)
@[fun_prop] lemma Nice.mul (a : Nice f) (b : Nice g) : Nice (fun x => f x * g x) := (continuous_mul (M:=ℝ)).nice.comp (a.pair b)
@[fun_prop] lemma Nice.sub (a : Nice f) (b : Nice g) : Nice (fun x => f x - g x) := (continuous_sub (G:=ℝ)).nice.comp (a.pair b)
@[fun_prop] lemma Nice.neg (a : Nice f) : Nice (fun x => -f x) := (continuous_neg (G:=ℝ)).nice.comp a
@[fun_prop] lemma Nice.pow (a : Nice f) (n : ℕ) : Nice (fun x => f x ^ n) := (continuous_pow (M:=ℝ) n).nice.comp a
@[fun_prop] lemma Nice.div (a : Nice f) (c : ℝ) : Nice (fun x => f x / c) := a.mul (nice_const _)
@[fun_prop] lemma Nice.sum {ι : Type} (s : Finset ι) {f : ι → X → ℝ} (a : ∀ i, Nice (fun x => f i x)) : Nice (fun x => ∑ i ∈ s, f i x) := by
  classical
  induction s using Finset.induction with
  --> ⊢ Nice fun x => ∑ i ∈ ∅, f i x
  | empty => exact nice_const _
  --> i : ι;  h : i ∉ s;  k : Nice fun x => ∑ i ∈ s, f i x  ⊢ Nice fun x => ∑ i ∈ insert i s, f i x
  | insert i s h k => simpa [h] using (a i).add k
lemma nice_of (m : Measurable f) (C : ℝ) (h : ∀ x, |f x| ≤ C) : Nice f :=
  ⟨m, fun _ _ => isBounded_iff_forall_norm_le.2 ⟨C, by rintro _ ⟨x,_,rfl⟩; /-> x : X;  left✝ : x ∈ x✝¹  ⊢ ‖f x‖ ≤ C -/ exact h x⟩⟩
def It (a b : ℝ) (f : ℝ → ℝ) : ℝ := ∫ x in Ioo a b, f x
@[fun_prop] lemma Nice.it {f : X → ℝ → ℝ} (a b : ℝ) (h : Nice (fun p : X × ℝ => f p.1 p.2)) : Nice (fun x => It a b (f x)) := by
  refine ⟨h.m.stronglyMeasurable.integral_prod_right'.measurable, fun s k => ?_⟩
  --> s : Set X;  k : Bornology.IsBounded s  ⊢ Bornology.IsBounded ((fun x => It a b (f x)) '' s)
  obtain ⟨C,hC⟩ := isBounded_iff_forall_norm_le.1 (h.b _ (k.prod (Metric.isBounded_Ioo a b)))
  --> C : ℝ;  hC : ∀ x ∈ (fun p => f p.1 p.2) '' s ×ˢ Ioo a b, ‖x‖ ≤ C
  refine isBounded_iff_forall_norm_le.2 ⟨C*volume.real (Ioo a b), ?_⟩
  --> ⊢ ∀ x ∈ (fun x => It a b (f x)) '' s, ‖x‖ ≤ C * volume.real (Ioo a b)
  rintro _ ⟨x,hx,rfl⟩
  --> x : X;  hx : x ∈ s  ⊢ ‖(fun x => It a b (f x)) x‖ ≤ C * volume.real (Ioo a b)
  exact norm_setIntegral_le_of_norm_le_const (by simp) fun y hy => hC _ ⟨(x,y),⟨hx,hy⟩,rfl⟩
lemma Nice.on [ProperSpace X] {μ : Measure X} [IsFiniteMeasureOnCompacts μ] (h : Nice f) {s} (m : MeasurableSet s) (k : Bornology.IsBounded s) : IntegrableOn f s μ := by
  obtain ⟨C,hC⟩ := isBounded_iff_forall_norm_le.1 (h.b _ k)
  --> C : ℝ;  hC : ∀ x ∈ f '' s, ‖x‖ ≤ C
  exact Measure.integrableOn_of_bounded k.measure_lt_top.ne h.m.aestronglyMeasurable (ae_restrict_of_forall_mem m fun x hx => hC _ ⟨x,hx,rfl⟩)
end
@[fun_prop] lemma cont_it {X : Type} [MetricSpace X] [ProperSpace X] {f : X → ℝ → ℝ} (a b : ℝ) (h : Continuous (fun p : X × ℝ => f p.1 p.2)) : Continuous (fun x => It a b (f x)) := by
  simp only [It, ← integral_Icc_eq_integral_Ioo]
  --> ⊢ Continuous fun x => ∫ (x_1 : ℝ) in Icc a b, f x x_1
  exact continuous_parametric_integral_of_continuous h isCompact_Icc
section
variable {a b c d : ℝ} {f g : ℝ → ℝ}
lemma Nice.i (h : Nice f) : IntegrableOn f (Ioo a b) := h.on measurableSet_Ioo (Metric.isBounded_Ioo a b)
lemma It_add (h : Nice f) (k : Nice g) : It a b (fun x => f x + g x) = It a b f + It a b g := integral_add h.i k.i
lemma It_sub (h : Nice f) (k : Nice g) : It a b (fun x => f x - g x) = It a b f - It a b g := integral_sub h.i k.i
lemma It_mul : It a b (fun x => c * f x) = c * It a b f := integral_const_mul _ _
lemma It_div : It a b (fun x => f x / c) = It a b f / c := integral_div _ _
lemma It_sum {ι : Type} {s : Finset ι} {f : ι → ℝ → ℝ} (h : ∀ i, Nice (fun x => f i x)) : It a b (fun x => ∑ i ∈ s, f i x) = ∑ i ∈ s, It a b (fun x => f i x) := integral_finset_sum _ fun i _ => (h i).i
lemma It_le (h : ∀ x ∈ Ioo a b, f x ≤ g x) (hf : Nice f := by fun_prop) (hg : Nice g := by fun_prop) : It a b f ≤ It a b g := setIntegral_mono_on hf.i hg.i measurableSet_Ioo h
lemma It_eq (h : ∀ x ∈ Ioo a b, f x = g x) : It a b f = It a b g := setIntegral_congr_fun measurableSet_Ioo h
lemma It_sq : 0 ≤ It a b (fun x => f x^2) := integral_nonneg fun _ => sq_nonneg _
lemma It_iv (h : a ≤ b) : It a b f = ∫ x in a..b, f x := by rw [intervalIntegral.integral_of_le h, integral_Ioc_eq_integral_Ioo]; /-> ⊢ It a b f = ∫ (t : ℝ) in Ioo a b, f t ∂volume -/ rfl
lemma It_const (h : a ≤ b) : It a b (fun _ => c) = (b-a)*c := by simp [It_iv h]
lemma It_swap {f : ℝ → ℝ → ℝ} (h : Nice (fun p : ℝ × ℝ => f p.1 p.2) := by fun_prop) : It a b (fun x => It c d (fun y => f x y)) = It c d (fun y => It a b (fun x => f x y)) := by
  apply integral_integral_swap
  --> ⊢ Integrable (Function.uncurry fun x y => f x y) ((volume.restrict (Ioo a b)).prod (volume.restrict (Ioo c d)))
  rw [Measure.prod_restrict]
  --> ⊢ Integrable (Function.uncurry fun x y => f x y) ((volume.prod volume).restrict (Ioo a b ×ˢ Ioo c d))
  exact h.on (measurableSet_Ioo.prod measurableSet_Ioo) ((Metric.isBounded_Ioo _ _).prod (Metric.isBounded_Ioo _ _))
lemma It_adj (h : a ≤ b) (k : b ≤ c) (n : Nice f) : It a c f = It a b f + It b c f := by
  rw [It_iv h, It_iv k, It_iv (h.trans k), intervalIntegral.integral_add_adjacent_intervals] <;>
  exact (intervalIntegrable_iff_integrableOn_Ioo_of_le ‹_›).2 n.i
macro "lin" l:(Lean.Parser.Tactic.location)? : tactic => `(tactic| simp (disch := ((try intro _); fun_prop)) only [It_add, It_sub, It_mul, It_div, It_sum] $[$l]?)
lemma It_poly (h : a ≤ b) (u v w : ℝ) (k : ∀ x, f x = u+v*x+w*x^2) : It a b f = u*(b-a)+v*(b^2-a^2)/2+w*(b^3-a^3)/3 := by
  rw [funext k]; lin; rw [It_mul (f:=fun x => x)]; simp [It_iv h]; /-> ⊢ (b - a) * u + v * ((b ^ 2 - a ^ 2) / 2) + w * ((b ^ 3 - a ^ 3) / (2 + 1)) = … -/ ring
lemma It_var (h : a ≤ b) (n : Nice f) (v : ℝ) : It a b (fun x => (f x-v)^2) = It a b (fun x => f x^2) - 2*v*It a b f+(b-a)*v^2 := by
  rw [It_eq (g:=fun x => f x^2-2*v*f x+v^2) (fun _ _ => by ring)]; lin; /-> ⊢ (… + It a b fun x => v ^ 2) = (It a b fun x => f x ^ 2) - 2 * v * It a b f + (b - a) * v ^ 2 -/ rw [It_const h]
lemma It_cs (h : a < b) (n : Nice f) : It a b f^2 ≤ (b-a)*It a b (fun x => f x^2) := by
  have k := sub_pos.2 h
  --> k : 0 < b - a
  obtain ⟨v,e⟩ : ∃ v, It a b f = (b-a)*v := ⟨It a b f/(b-a), by field_simp⟩
  have := mul_nonneg k.le (It_var h.le n v ▸ It_sq)
  --> this : 0 ≤ (b - a) * ((It a b fun x => f x ^ 2) - 2 * v * It a b f + (b - a) * v ^ 2)
  rw [e] at *; /-> e : (b - a) * v = (b - a) * v;  this : 0 ≤ (b - a) * ((It a b fun x => f x ^ 2) - 2 * v * ((b - a) * v) + (b - a) * v ^ 2)  ⊢ ((b - a) * v) ^ 2 ≤ (b - a) * It a b fun x => f x ^ 2 -/ linarith
end
structure Dr (g : ℕ) (l r : ℝ) (f p : ℝ → ℝ) : Prop where
  f' : Continuous f
  p' : Continuous p
  d : ∀ x ∈ Ioo l r, HasDerivAt f (p x/√(aw g x)) x
@[fun_prop] lemma aw_c (g) : Continuous (aw g) := by unfold aw; /-> ⊢ Continuous fun x => if g = 1 then x ^ 2 - 1 else 1 - x ^ 2 -/ split_ifs <;> fun_prop
lemma dual {g l r f p} (D : Dr g l r f p) (h : l ≤ r) (pos : ∀ x ∈ Ioo l r, 0 < aw g x) {J J' : ℝ → ℝ} (A : ℝ → ℝ) {γ : ℝ} (hγ : 0 < γ)
    (d : ∀ x, HasDerivAt J (J' x) x) (c : Continuous J') (cA : Continuous A) (k : ∀ x ∈ Ioo l r, J x^2 ≤ aw g x*(γ*A x)) :
    J r*f r - J l*f l ≤ It l r (fun x => J' x*f x)+(γ*It l r (fun x => p x^2)+It l r A)/2 := by
  obtain ⟨cf,cp,df⟩ := D
  --> cf : Continuous f;  cp : Continuous p;  df : ∀ x ∈ Ioo l r, HasDerivAt f (p x / √(aw g x)) x
  have cJ : Continuous J := continuous_iff_continuousAt.2 fun x => (d x).continuousAt
  have := intervalIntegral.sub_le_integral_of_hasDeriv_right_of_le (g:=fun x => J x*f x) (φ:=fun x => J' x*f x+(γ*p x^2+A x)/2) h (by fun_prop)
    (fun x hx => ((d x).mul (df x hx)).hasDerivWithinAt) (Continuous.integrableOn_Icc (by fun_prop)) (fun x hx => by
      --> x : ℝ;  hx : x ∈ Ioo l r
      --> ⊢ J' x * f x + J x * (p x / √(aw g x)) ≤ J' x * f x + (γ * p x ^ 2 + A x) / 2
      have a : (J x/√(aw g x))^2 ≤ γ*A x := by rw [div_pow, sq_sqrt (pos x hx).le, div_le_iff₀' (pos x hx)]; /-> ⊢ J x ^ 2 ≤ aw g x * (γ * A x) -/ exact k x hx
      apply le_of_mul_le_mul_left _ hγ
      --> ⊢ γ * (J' x * f x + J x * (p x / √(aw g x))) ≤ γ * (J' x * f x + (γ * p x ^ 2 + A x) / 2)
      linear_combination (a+sq_nonneg (J x/√(aw g x)-γ*p x))/2)
  --> this : J r * f r - J l * f l ≤ ∫ (y : ℝ) in l..r, J' y * f y + (γ * p y ^ 2 + A y) / 2
  rw [← It_iv h] at this; lin at this; /-> this : J r * f r - J l * f l ≤ (It l r fun x => J' x * f x) + ((γ * It l r fun x => p x ^ 2) + It l r A) / 2 -/ exact this
lemma cellvar {g l r f p} (D : Dr g l r f p) (h : l < r) (pos : ∀ x ∈ Ioo l r, 0 < aw g x) {v α β γ : ℝ} (hv : It l r f = (r-l)*v) (hγ : 0 < γ)
    (k : ∀ x ∈ Ioo l r, (x-l)*(r-x) ≤ aw g x*(α+β*((x-l)*(r-x)))) (e : γ = α+β*(r-l)^2/6) :
    It l r (fun x => (f x-v)^2) ≤ γ*It l r (fun x => p x^2) := by
  have cf := D.f'
  --> cf : Continuous f
  have h0 := sub_pos.2 h
  --> h0 : 0 < r - l
  have V0 : 0 ≤ It l r (fun x => (f x-v)^2) := It_sq
  have V1 := It_var h.le cf.nice v
  --> V1 : (It l r fun x => (f x - v) ^ 2) = (It l r fun x => f x ^ 2) - 2 * v * It l r f + (r - l) * v ^ 2
  generalize hV : It l r (fun x => (f x-v)^2) = V at *
  --> V : ℝ;  hV : (It l r fun x => (f x - v) ^ 2) = V;  V0 : 0 ≤ V
  --> V1 : V = (It l r fun x => f x ^ 2) - 2 * v * It l r f + (r - l) * v ^ 2
  --> ⊢ V ≤ γ * It l r fun x => p x ^ 2
  have z : It l r (fun x => v-f x) = 0 := by lin; rw [It_const h.le]; /-> ⊢ (r - l) * v - It l r f = 0 -/ linarith
  have c : Continuous fun x => v-f x := by fun_prop
  have := dual D h.le pos (fun x => V/(r-l)/γ*(α+β*((x-l)*(r-x)))) hγ (fun x => (c.integral_hasStrictDerivAt l x).hasDerivAt) c (by fun_prop) (fun x hx => by
    --> x : ℝ;  hx : x ∈ Ioo l r
    --> ⊢ (∫ (x : ℝ) in l..x, v - f x) ^ 2 ≤ aw g x * (γ * (V / (r - l) / γ * (α + β * ((x - l) * (r - x)))))
    rw [← It_iv hx.1.le]
    --> ⊢ (It l x fun x => v - f x) ^ 2 ≤ aw g x * (γ * (V / (r - l) / γ * (α + β * ((x - l) * (r - x)))))
    have a := It_cs hx.1 c.nice
    --> a : (It l x fun x => v - f x) ^ 2 ≤ (x - l) * It l x fun x => (v - f x) ^ 2
    have b := It_cs hx.2 c.nice
    --> b : (It x r fun x => v - f x) ^ 2 ≤ (r - x) * It x r fun x => (v - f x) ^ 2
    simp only [sub_sq_comm v] at a b
    --> a : (It l x fun x => v - f x) ^ 2 ≤ (x - l) * It l x fun x => (f x - v) ^ 2
    --> b : (It x r fun x => v - f x) ^ 2 ≤ (r - x) * It x r fun x => (f x - v) ^ 2
    rw [It_adj hx.1.le hx.2.le (by fun_prop)] at z hV
    --> hV : ((It l x fun x => (f x - v) ^ 2) + It x r fun x => (f x - v) ^ 2) = V
    --> z : ((It l x fun x => v - f x) + It x r fun x => v - f x) = 0
    rw [eq_neg_of_add_eq_zero_right z] at b
    --> b : (-It l x fun x => v - f x) ^ 2 ≤ (r - x) * It x r fun x => (f x - v) ^ 2
    have a := mul_le_mul_of_nonneg_left a (sub_pos.2 hx.2).le
    --> a : (r - x) * (It l x fun x => v - f x) ^ 2 ≤ (r - x) * ((x - l) * It l x fun x => (f x - v) ^ 2)
    have b := mul_le_mul_of_nonneg_left b (sub_pos.2 hx.1).le
    --> b : (x - l) * (-It l x fun x => v - f x) ^ 2 ≤ (x - l) * ((r - x) * It x r fun x => (f x - v) ^ 2)
    have k := mul_le_mul_of_nonneg_left (k x hx) V0
    --> k : V * ((x - l) * (r - x)) ≤ V * (aw g x * (α + β * ((x - l) * (r - x))))
    field_simp
    --> ⊢ (It l x fun x => v - f x) ^ 2 * (r - l) ≤ aw g x * V * (α + β * (x - l) * (r - x))
    rw [← hV] at k ⊢; /-> k : ((It l x fun x => (f x - v) ^ 2) + It x r fun x => (f x - v) ^ 2) * ((x - l) * (r - x)) ≤ ((It l x fun x => (f x - v) ^ 2) + It x r fun x => (f x - v) ^ 2) * …  ⊢ … ≤ aw g x * ((It l x fun x => (f x - v) ^ 2) + It x r fun x => (f x - v) ^ 2) * (α + β * (x - l) * (r - x)) -/ linarith)
  --> this : (∫ (x : ℝ) in l..r, v - f x) * f r - (∫ (x : ℝ) in l..l, v - f x) * f l ≤ (It l r fun x => (v - f x) * f x) + ((γ * It l r fun x => p x ^ 2) + It l r fun x => V / (r - l) / γ * (α + β * ((x - l) * (r - x)))) / 2
  rw [← It_iv h.le, z, intervalIntegral.integral_same, It_mul, It_poly (f:=fun x => α+β*((x-l)*(r-x))) h.le (α-β*l*r) (β*(l+r)) (-β) (fun _ => by ring),
    It_eq (g:=fun x => v*f x-f x^2) (fun _ _ => by ring)] at this
  --> this : 0 * f r - 0 * f l ≤ (It l r fun x => v * f x - f x ^ 2) + ((γ * It l r fun x => p x ^ 2) + V / (r - l) / γ * ((α - β * l * r) * (r - l) + β * (l + r) * (r ^ 2 - l ^ 2) / 2 + -β * (r ^ 3 - l ^ 3) / 3)) / 2
  lin at this
  --> this : 0 * f r - 0 * f l ≤ (v * It l r f - It l r fun x => f x ^ 2) + …
  have e : (α-β*l*r)*(r-l)+β*(l+r)*(r^2-l^2)/2+ -β*(r^3-l^3)/3 = (r-l)*γ := by rw [e]; /-> ⊢ … = (r - l) * (α + β * (r - l) ^ 2 / 6) -/ ring
  rw [e, show V/(r-l)/γ*((r-l)*γ) = V by field_simp] at this
  --> this : 0 * f r - 0 * f l ≤ (v * It l r f - It l r fun x => f x ^ 2) + ((γ * It l r fun x => p x ^ 2) + V) / 2
  rw [hv] at this V1; /-> V1 : V = (It l r fun x => f x ^ 2) - 2 * v * ((r - l) * v) + (r - l) * v ^ 2;  this : 0 * f r - 0 * f l ≤ (v * ((r - l) * v) - It l r fun x => f x ^ 2) + ((γ * It l r fun x => p x ^ 2) + V) / 2 -/ linarith
lemma cellkin {g l r f p} (D : Dr g l r f p) (h : l < r) {v a b L γ : ℝ} (hv : It l r f = (r-l)*v) (ha : 0 ≤ a) (hb : 0 ≤ b) (hab : 0 < a+b) (hL : 0 < L)
    (k : ∀ x ∈ Ioo l r, a*(r-x)+b*(x-l) ≤ aw g x*(r-l)) (e : γ = L*(r-l)^2/max (a+b) (6*min a b)) (hγ : γ < 1) (s t : ℝ) :
    L*It l r (fun x => f x^2)+2*(b*t*(f r-v)-a*s*(f l-v)) ≤ It l r (fun x => p x^2)+L*(r-l)*v^2+(r-l)/2/(1-γ)*(a*s^2+b*t^2) := by
  have h0 := sub_pos.2 h
  --> h0 : 0 < r - l
  have g0 := sub_pos.2 hγ
  --> g0 : 0 < 1 - γ
  have k2 : ∀ x ∈ Ioo l r, (x-l)*(r-x)*(a+b) ≤ aw g x*(r-l)^2 := fun x hx => by
    --> x : ℝ;  hx : x ∈ Ioo l r  ⊢ (x - l) * (r - x) * (a + b) ≤ aw g x * (r - l) ^ 2
    linarith [mul_le_mul_of_nonneg_left (k x hx) h0.le, mul_nonneg ha (sq_nonneg (r-x)), mul_nonneg hb (sq_nonneg (x-l))]
  have pos : ∀ x ∈ Ioo l r, 0 < aw g x := fun x hx => pos_of_mul_pos_left ((mul_pos (mul_pos (sub_pos.2 hx.1) (sub_pos.2 hx.2)) hab).trans_le (k2 x hx)) (sq_nonneg _)
  have A : It l r (fun x => (f x-v)^2) ≤ (r-l)^2/max (a+b) (6*min a b)*It l r (fun x => p x^2) := by
    rcases max_cases (a+b) (6*min a b) with ⟨e,m⟩|⟨e,m⟩ <;> rw [e]
    --> e : max (a + b) (6 * min a b) = a + b;  m : 6 * min a b ≤ a + b
    --> ⊢ (It l r fun x => (f x - v) ^ 2) ≤ (r - l) ^ 2 / (a + b) * It l r fun x => p x ^ 2
    · refine cellvar D h pos hv (α:=(r-l)^2/(a+b)) (β:=0) (by positivity) (fun x hx => ?_) (by ring)
      --> x : ℝ;  hx : x ∈ Ioo l r
      --> ⊢ (x - l) * (r - x) ≤ aw g x * ((r - l) ^ 2 / (a + b) + 0 * ((x - l) * (r - x)))
      have := k2 x hx; field_simp; /-> this : (x - l) * (r - x) * (a + b) ≤ aw g x * (r - l) ^ 2  ⊢ (x - l) * (r - x) * (a + b) ≤ aw g x * ((r - l) ^ 2 + (x - l) * (r - x) * (a + b) * 0) -/ linarith
    --> e : max (a + b) (6 * min a b) = 6 * min a b;  m : a + b < 6 * min a b
    --> ⊢ (It l r fun x => (f x - v) ^ 2) ≤ (r - l) ^ 2 / (6 * min a b) * It l r fun x => p x ^ 2
    · have m : 0 < min a b := by linarith
      refine cellvar D h pos hv (α:=0) (β:=1/min a b) (by positivity) (fun x hx => ?_) (by ring)
      --> x : ℝ;  hx : x ∈ Ioo l r  ⊢ (x - l) * (r - x) ≤ aw g x * (0 + 1 / min a b * ((x - l) * (r - x)))
      have p := sub_pos.2 hx.1; have q := sub_pos.2 hx.2
      --> D : Dr g l r f p✝;  p : 0 < x - l;  q : 0 < r - x
      have : min a b ≤ aw g x := le_of_mul_le_mul_left (by linarith [k x hx, mul_le_mul_of_nonneg_left (min_le_left a b) q.le, mul_le_mul_of_nonneg_left (min_le_right a b) p.le]) h0
      rw [zero_add]; field_simp; /-> ⊢ min a b ≤ aw g x -/ exact this
  rw [It_var h.le D.f'.nice, hv] at A
  --> A : (It l r fun x => f x ^ 2) - 2 * v * ((r - l) * v) + (r - l) * v ^ 2 ≤ …
  have A := mul_le_mul_of_nonneg_left A hL.le
  --> A : L * (… + (r - l) * v ^ 2) ≤ L * (… * It l r fun x => p x ^ 2)
  rw [← mul_assoc L, ← mul_div_assoc, ← e] at A
  --> A : L * ((It l r fun x => f x ^ 2) - 2 * v * ((r - l) * v) + (r - l) * v ^ 2) ≤ γ * It l r fun x => p x ^ 2
  have B := dual D h.le pos (J:=fun x => a*s+(b*t-a*s)/(r-l)*(x-l)) (fun x => (a*s^2*(r-x)+b*t^2*(x-l))/((r-l)*(1-γ))) g0
    (fun x => (((hasDerivAt_id' x).sub_const l).const_mul _).const_add _) (by fun_prop) (by fun_prop) (fun x hx => by
      --> x : ℝ;  hx : x ∈ Ioo l r
      --> ⊢ (a * s + (b * t - a * s) / (r - l) * (x - l)) ^ 2 ≤ aw g x * ((1 - γ) * ((a * s ^ 2 * (r - x) + b * t ^ 2 * (x - l)) / ((r - l) * (1 - γ))))
      have p := sub_pos.2 hx.1; have q := sub_pos.2 hx.2
      --> D : Dr g l r f p✝
      --> A✝ : (It l r fun x => f x ^ 2) - 2 * v * ((r - l) * v) + (r - l) * v ^ 2 ≤ (r - l) ^ 2 / max (a + b) (6 * min a b) * It l r fun x => p✝ x ^ 2
      --> A : L * ((It l r fun x => f x ^ 2) - 2 * v * ((r - l) * v) + (r - l) * v ^ 2) ≤ γ * It l r fun x => p✝ x ^ 2
      --> p : 0 < x - l;  q : 0 < r - x
      have := mul_le_mul_of_nonneg_left (k x hx) (show 0 ≤ a*s^2*(r-x)+b*t^2*(x-l) by positivity)
      --> this : (a * s ^ 2 * (r - x) + b * t ^ 2 * (x - l)) * (a * (r - x) + b * (x - l)) ≤ (a * s ^ 2 * (r - x) + b * t ^ 2 * (x - l)) * (aw g x * (r - l))
      have : 0 ≤ a*b*(x-l)*(r-x)*(s-t)^2 := by positivity
      field_simp; /-> ⊢ (a * s * (r - l) + (b * t - a * s) * (x - l)) ^ 2 ≤ (r - l) * aw g x * … -/ linarith)
  --> B : (a * s + (b * t - a * s) / (r - l) * (r - l)) * f r - (a * s + (b * t - a * s) / (r - l) * (l - l)) * f l ≤ (It l r fun x => (b * t - a * s) / (r - l) * 1 * f x) + (((1 - γ) * It l r fun x => p x ^ 2) + It l r fun x => (a * s ^ 2 * (r - x) + b * t ^ 2 * (x - l)) / ((r - l) * (1 - γ))) / 2
  rw [It_mul, hv, It_div, It_poly (f:=fun x => a*s^2*(r-x)+b*t^2*(x-l)) h.le (a*s^2*r-b*t^2*l) (b*t^2-a*s^2) 0 (fun _ => by ring)] at B
  --> B : … ≤ (b * t - a * s) / (r - l) * 1 * ((r - l) * v) + (((1 - γ) * It l r fun x => p x ^ 2) + ((a * s ^ 2 * r - b * t ^ 2 * l) * (r - l) + (b * t ^ 2 - a * s ^ 2) * (r ^ 2 - l ^ 2) / 2 + 0 * (r ^ 3 - l ^ 3) / 3) / ((r - l) * (1 - γ))) / 2
  linear_combination (norm := skip) A+2*B
  apply le_of_eq; field_simp; ring
lemma cellm {g l r} {v μ m B : ℝ} {f q : ℝ → ℝ} (cf : Continuous f) (cq : Continuous q) (h : l < r) (hv : It l r f = (r-l)*v) (pos : ∀ x ∈ Ioo l r, 0 ≤ aw g x)
    (k : ∀ x, μ*f x = √(aw g x)*q x) (hm : m^2 ≤ μ^2) (hB : 0 < B) (e : It l r (aw g) ≤ (r-l)*B) : (r-l)*(m^2/B)*v^2 ≤ It l r (fun x => q x^2) := by
  have h0 := sub_pos.2 h
  --> h0 : 0 < r - l
  have : It l r (fun x => (2*(μ*v/B)*μ)*f x) ≤ It l r (fun x => q x^2+(μ*v/B)^2*aw g x) := It_le fun x hx => by
    --> x : ℝ;  hx : x ∈ Ioo l r  ⊢ 2 * (μ * v / B) * μ * f x ≤ q x ^ 2 + (μ * v / B) ^ 2 * aw g x
    linear_combination sq_nonneg (q x-μ*v/B*√(aw g x))+2*(μ*v/B)*k x+(μ*v/B)^2*sq_sqrt (pos x hx)
  lin at this; rw [hv] at this; grw [hm]
  --> this : 2 * (μ * v / B) * μ * ((r - l) * v) ≤ (It l r fun x => q x ^ 2) + (μ * v / B) ^ 2 * It l r (aw g)
  --> ⊢ (r - l) * (μ ^ 2 / B) * v ^ 2 ≤ It l r fun x => q x ^ 2
  linear_combination (norm := skip) this+(μ*v/B)^2*e
  --> ⊢ (r - l) * (μ ^ 2 / B) * v ^ 2 + ((It l r fun x => q x ^ 2) + (μ * v / B) ^ 2 * It l r (aw g) + (μ * v / B) ^ (2 * 1) * ((r - l) * B)) - ((It l r fun x => q x ^ 2) + (2 * (μ * v / B) * μ * ((r - l) * v) + (μ * v / B) ^ (2 * 1) * It l r (aw g))) ≤ 0
  apply le_of_eq; simp only [div_pow]; field_simp; /-> ⊢ (r - l) * μ ^ 2 * B * v ^ 2 * B ^ (2 * 1) + (((B ^ 2 * It l r fun x => q x ^ 2) + μ ^ 2 * v ^ 2 * It l r (aw g)) * B ^ (2 * 1) + (r - l) * B ^ 3 * (μ * v) ^ (2 * 1)) - B * ((B * It l r fun x => q x ^ 2) * B ^ (2 * 1) + ((r - l) * μ ^ 2 * v ^ 2 * B ^ (2 * 1) * 2 + B * It l r (aw g) * (μ * v) ^ (2 * 1))) = B ^ 2 * B ^ (2 * 1) * 0 -/ grind
notation:max "IA" p:max => It (xx p 0) (xx p (aN p))
def st (p : ℕ) (v : ℕ → ℝ) (x : ℝ) : ℝ := ∑ a ∈ rg (aN p), if x ∈ Ioo (xx p a) (xx p (a+1)) then v a else 0
@[fun_prop] lemma st_n (p v) : Nice (fun x => st p v x) := Nice.sum _ fun a => nice_of (Measurable.ite measurableSet_Ioo measurable_const measurable_const) |v a| fun x => by split_ifs <;> simp
def Facts.f0 (F : Facts) := F.1
def Facts.f1 (F : Facts) := F.2.1
def Facts.f2 (F : Facts) := F.2.2.1
def Facts.f3 (F : Facts) := F.2.2.2.1
def Facts.f4 (F : Facts) := F.2.2.2.2.1
def Facts.f5 (F : Facts) := F.2.2.2.2.2.1
def Facts.f6 (F : Facts) := F.2.2.2.2.2.2.1
def Facts.f7 (F : Facts) := F.2.2.2.2.2.2.2.1
def Facts.f8 (F : Facts) := F.2.2.2.2.2.2.2.2.1
def Facts.f9 (F : Facts) := F.2.2.2.2.2.2.2.2.2.1
def Facts.f10 (F : Facts) := F.2.2.2.2.2.2.2.2.2.2.1
def Facts.f11 (F : Facts) := F.2.2.2.2.2.2.2.2.2.2.2.1
def Facts.f12 (F : Facts) := F.2.2.2.2.2.2.2.2.2.2.2.2.1
def Facts.f13 (F : Facts) := F.2.2.2.2.2.2.2.2.2.2.2.2.2.1
def Facts.f14 (F : Facts) := F.2.2.2.2.2.2.2.2.2.2.2.2.2.2.1
def Facts.f15 (F : Facts) := F.2.2.2.2.2.2.2.2.2.2.2.2.2.2.2
section
variable (F : Facts) {p : ℕ} (hp : p < nx)
include F hp
lemma xlt {a} (h : a < aN p) : xx p a < xx p (a+1) := sub_pos.1 ((F.f4 p hp).2.2.1 a h).1
lemma xle {a b} (h : a ≤ b) (k : b ≤ aN p) : xx p a ≤ xx p b := by
  induction b, h using Nat.le_induction with
  --> k : a ≤ aN p  ⊢ xx p a ≤ xx p a
  | base => rfl
  --> i : b ≤ aN p → xx p a ≤ xx p b;  k : b + 1 ≤ aN p  ⊢ xx p a ≤ xx p (b + 1)
  | succ b h i => exact (i (by omega)).trans (xlt F hp k).le
lemma xsub {a} (h : a < aN p) : Ioo (xx p a) (xx p (a+1)) ⊆ Ioo (xx p 0) (xx p (aN p)) := Ioo_subset_Ioo (xle F hp (by omega) h.le) (xle F hp h le_rfl)
lemma st_eq {a x} (h : a < aN p) (k : x ∈ Ioo (xx p a) (xx p (a+1))) (v) : st p v x = v a := by
  rw [st, Finset.sum_eq_single_of_mem a (by simpa), if_pos k]
  --> ⊢ ∀ b ∈ rg (aN p), b ≠ a → (if x ∈ Ioo (xx p b) (xx p (b + 1)) then v b else 0) = 0
  intro b hb n; apply if_neg; intro j
  --> b : ℕ;  hb : b ∈ rg (aN p);  n : b ≠ a;  j : x ∈ Ioo (xx p b) (xx p (b + 1))  ⊢ False
  rcases n.lt_or_gt with n|n
  --> n : b < a
  · linarith [xle F hp (show b+1 ≤ a from n) h.le, j.2, k.1]
  --> n : a < b
  · linarith [xle F hp (show a+1 ≤ b from n) (Finset.mem_range.1 hb).le, j.1, k.2]
lemma It_split {f} (n : Nice f := by fun_prop) : IA p f = ∑ a ∈ rg (aN p), It (xx p a) (xx p (a+1)) f := by
  suffices ∀ N ≤ aN p, It (xx p 0) (xx p N) f = ∑ a ∈ rg N, It (xx p a) (xx p (a+1)) f from this _ le_rfl
  --> ⊢ ∀ N ≤ aN p, It (xx p 0) (xx p N) f = ∑ a ∈ rg N, It (xx p a) (xx p (a + 1)) f
  intro N h; induction N with
  --> h : 0 ≤ aN p  ⊢ It (xx p 0) (xx p 0) f = ∑ a ∈ rg 0, It (xx p a) (xx p (a + 1)) f
  | zero => simp [It]
  --> N : ℕ;  i : N ≤ aN p → It (xx p 0) (xx p N) f = ∑ a ∈ rg N, It (xx p a) (xx p (a + 1)) f
  --> h : N + 1 ≤ aN p  ⊢ It (xx p 0) (xx p (N + 1)) f = ∑ a ∈ rg (N + 1), It (xx p a) (xx p (a + 1)) f
  | succ N i => rw [Finset.sum_range_succ, ← i (by omega), It_adj (xle F hp (by omega) (by omega)) (xlt F hp h).le n]
lemma It_st {f} (v) (n : Nice f) : IA p (fun x => st p v x*f x) = ∑ a ∈ rg (aN p), v a*It (xx p a) (xx p (a+1)) f := by
  rw [It_split F hp]; refine Finset.sum_congr rfl fun a h => ?_
  --> a : ℕ;  h : a ∈ rg (aN p)
  --> ⊢ (It (xx p a) (xx p (a + 1)) fun x => st p v x * f x) = v a * It (xx p a) (xx p (a + 1)) f
  rw [← It_mul]; /-> ⊢ (It (xx p a) (xx p (a + 1)) fun x => st p v x * f x) = It (xx p a) (xx p (a + 1)) fun x => v a * f x -/ exact It_eq fun x k => by rw [st_eq F hp (by simpa using h) k]
omit F hp in
lemma sq_lin {ι : Type} (s : Finset ι) (c e : ι → ℝ) : (∑ i ∈ s, c i*e i)^2 = ∑ i ∈ s, ∑ j ∈ s, c i*c j*(e i*e j) := by
  rw [sq, Finset.sum_mul_sum]; congr! 2; /-> x✝¹ : ι;  a✝¹ : x✝¹ ∈ s;  x✝ : ι;  a✝ : x✝ ∈ s  ⊢ c x✝¹ * e x✝¹ * (c x✝ * e x✝) = c x✝¹ * c x✝ * (e x✝¹ * e x✝) -/ ring
lemma bessel (f : ℝ → ℝ) (n : Nice f := by fun_prop) : ∑ i ∈ rg (an p), IA p (fun x => st p (ee p i) x*f x)^2 ≤ IA p (fun x => f x^2) := by
  obtain ⟨c,hc⟩ : ∃ c : ℕ → ℝ, ∀ i, IA p (fun x => st p (ee p i) x*f x) = c i := ⟨_, fun _ => rfl⟩
  have : IA p (fun x => 2*∑ i ∈ rg (an p), c i*(st p (ee p i) x*f x)) ≤ IA p (fun x => f x^2+(∑ i ∈ rg (an p), c i*st p (ee p i) x)^2) := It_le fun x _ => by
    --> x : ℝ;  x✝ : x ∈ Ioo (xx p 0) (xx p (aN p))
    --> ⊢ 2 * ∑ i ∈ rg (an p), c i * (st p (ee p i) x * f x) ≤ f x ^ 2 + (∑ i ∈ rg (an p), c i * st p (ee p i) x) ^ 2
    simp only [← mul_assoc, ← Finset.sum_mul]; /-> ⊢ (2 * ∑ i ∈ rg (an p), c i * st p (ee p i) x) * f x ≤ f x ^ 2 + (∑ i ∈ rg (an p), c i * st p (ee p i) x) ^ 2 -/ linarith [sq_nonneg (f x-∑ i ∈ rg (an p), c i*st p (ee p i) x)]
  simp only [sq_lin] at this; lin at this
  --> this : (2 * ∑ x ∈ rg (an p), c x * It (xx p 0) (xx p (aN p)) fun x_1 => st p (ee p x) x_1 * f x_1) ≤ (It (xx p 0) (xx p (aN p)) fun x => f x ^ 2) + ∑ x ∈ rg (an p), ∑ x_1 ∈ rg (an p), c x * c x_1 * It (xx p 0) (xx p (aN p)) fun x_2 => st p (ee p x) x_2 * st p (ee p x_1) x_2
  have e (i j) : IA p (fun x => st p (ee p i) x*st p (ee p j) x) = ∑ a ∈ rg (aN p), hh p a*(ee p i a*ee p j a) := by
    rw [It_st F hp _ (st_n _ _)]; refine Finset.sum_congr rfl fun a h => ?_
    --> a : ℕ;  h : a ∈ rg (aN p)
    --> ⊢ (ee p i a * It (xx p a) (xx p (a + 1)) fun x => st p (ee p j) x) = hh p a * (ee p i a * ee p j a)
    rw [Finset.mem_range] at h
    --> h : a < aN p
    rw [It_eq fun x k => st_eq F hp h k _, It_const (xlt F hp h).le, hh]; /-> ⊢ ee p i a * ((xx p (a + 1) - xx p a) * ee p j a) = (xx p (a + 1) - xx p a) * (ee p i a * ee p j a) -/ ring
  have P := F.f5 p hp c
  --> P : 0 ≤ ∑ i ∈ rg (an p), ∑ j ∈ rg (an p), c i * (fun i j => (if i = j then 1.0 else 0) - ∑ a ∈ rg (aN p), hh p a * (ee p i a * ee p j a)) i j * c j
  simp only [mul_right_comm (c _) _ (c _), mul_sub, sub_mul, Finset.sum_sub_distrib] at P
  --> P : 0 ≤ (∑ x ∈ rg (an p), ∑ x_1 ∈ rg (an p), c x * c x_1 * if x = x_1 then 1.0 else 0) - ∑ x ∈ rg (an p), ∑ x_1 ∈ rg (an p), c x * c x_1 * ∑ a ∈ rg (aN p), hh p a * (ee p x a * ee p x_1 a)
  simp +contextual only [mul_ite, mul_zero, Finset.sum_ite_eq, if_true, show (1.0:ℝ)=1 by norm_num, mul_one] at P
  --> P : 0 ≤ ∑ x ∈ rg (an p), c x * c x - …
  simp only [hc, e, sq] at *; /-> hc : ∀ (i : ℕ), True;  this : 2 * ∑ x ∈ rg (an p), c x * c x ≤ (It (xx p 0) (xx p (aN p)) fun x => f x * f x) + ∑ x ∈ rg (an p), ∑ x_1 ∈ rg (an p), c x * c x_1 * ∑ a ∈ rg (aN p), hh p a * (ee p x a * ee p x_1 a);  e : ∀ (i j : ℕ), True  ⊢ ∑ x ∈ rg (an p), c x * c x ≤ It (xx p 0) (xx p (aN p)) fun x => f x * f x -/ linarith
lemma oneD {f u q} {μ : ℝ} (D : Dr (sg p) (xx p 0) (xx p (aN p)) f u) (cq : Continuous q) (k : ∀ x, μ*f x = √(aw (sg p) x)*q x) (hm : (am p:ℝ)^2 ≤ μ^2) :
    lam p*IA p (fun x => f x^2) ≤ IA p (fun x => u x^2)+IA p (fun x => q x^2)+∑ i ∈ rg (an p), AA p i*IA p (fun x => st p (ee p i) x*f x)^2 := by
  obtain ⟨cf,cu,d⟩ := D
  --> cf : Continuous f;  cu : Continuous u
  --> d : ∀ x ∈ Ioo (xx p 0) (xx p (aN p)), HasDerivAt f (u x / √(aw (sg p) x)) x
  obtain ⟨L,N,H,_⟩ := F.f4 p hp
  --> L : 0 < lam p;  N : 0 < aN p
  --> H : ∀ a < aN p, 0 < hh p a ∧ 0 < al p a + al p (a + 1) ∧ 0 ≤ al p a ∧ 0 ≤ al p (a + 1) ∧ gam p a < 1
  --> right✝ : ∀ i < an p, 0 ≤ AA p i
  obtain ⟨v,hv⟩ : ∃ v : ℕ → ℝ, ∀ a < aN p, It (xx p a) (xx p (a+1)) f = hh p a*v a :=
    ⟨fun a => It (xx p a) (xx p (a+1)) f/hh p a, fun a h => by have := (H a h).1; /-> a : ℕ;  h : a < aN p;  this : 0 < hh p a  ⊢ It (xx p a) (xx p (a + 1)) f = hh p a * (fun a => It (xx p a) (xx p (a + 1)) f / hh p a) a -/ field_simp⟩
  let s (a) : ℝ := if 0<a ∧ a<aN p then (v a-v (a-1))/(ww p (a-1)+ww p a) else 0
  let B (a) := 2*al p a*s a*(f (xx p a)-v a)+ww p a*al p a*s a^2+kk p a*v a^2
  have w0 (a) (h : a < aN p) : 0 < ww p a := div_pos (half_pos (H a h).1) (sub_pos.2 (H a h).2.2.2.2)
  have C : ∀ a ∈ rg (aN p), lam p*It (xx p a) (xx p (a+1)) (fun x => f x^2)+(B (a+1)-B a)+
      (v a*(kk p a+kk p (a+1)+hh p a*((am p:ℝ)^2/ab p a-lam p))*v a - v a*(2*kk p (a+1))*v (a+1)) ≤ It (xx p a) (xx p (a+1)) (fun x => u x^2)+It (xx p a) (xx p (a+1)) (fun x => q x^2) := by
    intro a h; rw [Finset.mem_range] at h
    --> a : ℕ;  h : a < aN p
    obtain ⟨h0,h1,h2,h3,h4⟩ := H a h
    --> h0 : 0 < hh p a;  h1 : 0 < al p a + al p (a + 1);  h2 : 0 ≤ al p a;  h3 : 0 ≤ al p (a + 1)
    --> h4 : gam p a < 1
    have l := xlt F hp h
    --> l : xx p a < xx p (a + 1)
    have al' (a) : al p a ≤ aw (sg p) (xx p a) := sub_le_self _ (by positivity)
    have K : ∀ x ∈ Ioo (xx p a) (xx p (a+1)), al p a*(xx p (a+1)-x)+al p (a+1)*(x-xx p a) ≤ aw (sg p) x*(xx p (a+1)-xx p a) := fun x hx => by
      --> x : ℝ;  hx : x ∈ Ioo (xx p a) (xx p (a + 1))
      --> ⊢ al p a * (xx p (a + 1) - x) + al p (a + 1) * (x - xx p a) ≤ aw (sg p) x * (xx p (a + 1) - xx p a)
      have p1 := sub_pos.2 hx.1; have p2 := sub_pos.2 hx.2
      --> p1 : 0 < x - xx p a;  p2 : 0 < xx p (a + 1) - x
      grw [al' a]
      --> ⊢ aw (sg p) (xx p a) * (xx p (a + 1) - x) + al p (a + 1) * (x - xx p a) ≤ aw (sg p) x * (xx p (a + 1) - xx p a)
      by_cases e : sg p = 1 <;> simp [al,aw,e,hh]
      --> e : sg p = 1
      --> ⊢ (xx p a ^ 2 - 1) * (xx p (a + 1) - x) + (xx p (a + 1) ^ 2 - 1 - (xx p (a + 1) - xx p a) ^ 2) * (x - xx p a) ≤ (x ^ 2 - 1) * (xx p (a + 1) - xx p a)
      · linarith [mul_pos (mul_pos p1 p1) (sub_pos.2 l)]
      --> e : ¬sg p = 1
      --> ⊢ (1 - xx p a ^ 2) * (xx p (a + 1) - x) + (1 - xx p (a + 1) ^ 2) * (x - xx p a) ≤ (1 - x ^ 2) * (xx p (a + 1) - xx p a)
      · linarith [mul_pos (mul_pos p1 p2) (sub_pos.2 l)]
    have A := cellkin ⟨cf,cu,fun x hx => d x (xsub F hp h hx)⟩ l (hv a h) h2 h3 h1 L K (γ:=gam p a) rfl h4 (s a) (s (a+1))
    --> A : (lam p * It (xx p a) (xx p (a + 1)) fun x => f x ^ 2) + 2 * (al p (a + 1) * s (a + 1) * (f (xx p (a + 1)) - v a) - al p a * s a * (f (xx p a) - v a)) ≤ (It (xx p a) (xx p (a + 1)) fun x => u x ^ 2) + lam p * (xx p (a + 1) - xx p a) * v a ^ 2 + (xx p (a + 1) - xx p a) / 2 / (1 - gam p a) * (al p a * s a ^ 2 + al p (a + 1) * s (a + 1) ^ 2)
    have M := cellm (B:=ab p a) cf cq l (hv a h) (fun x hx => by
      --> x : ℝ;  hx : x ∈ Ioo (xx p a) (xx p (a + 1))  ⊢ 0 ≤ aw (sg p) x
      have p1 := sub_pos.2 hx.1; have p2 := sub_pos.2 hx.2
      --> p1 : 0 < x - xx p a;  p2 : 0 < xx p (a + 1) - x
      exact nonneg_of_mul_nonneg_left (le_trans (by positivity) (K x hx)) h0) k hm (by unfold ab; linarith [al' a, al' (a+1), sq_nonneg (hh p a)]) (by
      --> ⊢ It (xx p a) (xx p (a + 1)) (aw (sg p)) ≤ (xx p (a + 1) - xx p a) * ab p a
      have := pow_pos (sub_pos.2 l) 3
      --> this : 0 < (xx p (a + 1) - xx p a) ^ 3
      by_cases e : sg p = 1
      --> e : sg p = 1
      · rw [It_poly l.le (-1) 0 1 (fun x => by simp [aw,e]; ring)]; simp [ab,aw,e,hh]; /-> ⊢ xx p a - xx p (a + 1) + (xx p (a + 1) ^ 3 - xx p a ^ 3) / 3 ≤ (xx p (a + 1) - xx p a) * ((xx p a ^ 2 - 1 + (xx p (a + 1) ^ 2 - 1)) / 2 + (xx p (a + 1) - xx p a) ^ 2 / 6) -/ linarith
      --> e : ¬sg p = 1
      · rw [It_poly l.le 1 0 (-1) (fun x => by simp [aw,e]; ring)]; simp [ab,aw,e,hh]; /-> ⊢ xx p (a + 1) - xx p a + (xx p a ^ 3 - xx p (a + 1) ^ 3) / 3 ≤ (xx p (a + 1) - xx p a) * ((1 - xx p a ^ 2 + (1 - xx p (a + 1) ^ 2)) / 2 + (xx p (a + 1) - xx p a) ^ 2 / 6) -/ linarith)
    --> M : (xx p (a + 1) - xx p a) * (↑(am p) ^ 2 / ab p a) * v a ^ 2 ≤ It (xx p a) (xx p (a + 1)) fun x => q x ^ 2
    have e : kk p (a+1)*(v (a+1)-v a)^2 = al p (a+1)*s (a+1)*(2*(v (a+1)-v a)-(ww p a+ww p (a+1))*s (a+1)) := by
      simp only [kk,s,Nat.add_sub_cancel]; split_ifs with j
      --> j : 0 < a + 1 ∧ a + 1 < aN p
      --> ⊢ al p (a + 1) / (ww p a + ww p (a + 1)) * (v (a + 1) - v a) ^ 2 = al p (a + 1) * ((v (a + 1) - v a) / (ww p a + ww p (a + 1))) * (2 * (v (a + 1) - v a) - (ww p a + ww p (a + 1)) * ((v (a + 1) - v a) / (ww p a + ww p (a + 1))))
      · have := w0 a h; have := w0 _ j.2; field_simp; /-> this✝ : 0 < ww p a;  this : 0 < ww p (a + 1)  ⊢ al p (a + 1) * (v (a + 1) - v a) ^ 2 = al p (a + 1) * (v (a + 1) - v a) ^ 2 * (2 - 1) -/ ring
      --> j : ¬(0 < a + 1 ∧ a + 1 < aN p)
      --> ⊢ 0 * (v (a + 1) - v a) ^ 2 = al p (a + 1) * 0 * (2 * (v (a + 1) - v a) - (ww p a + ww p (a + 1)) * 0)
      · simp
    simp only [B,ww,hh] at e ⊢; /-> e : … = al p (a + 1) * s (a + 1) * (2 * (v (a + 1) - v a) - ((xx p (a + 1) - xx p a) / 2 / (1 - gam p a) + (xx p (a + 1 + 1) - xx p (a + 1)) / 2 / (1 - gam p (a + 1))) * s (a + 1))  ⊢ (long) -/ linarith
  have C := Finset.sum_le_sum C
  --> C : ∑ i ∈ rg (aN p), ((lam p * It (xx p i) (xx p (i + 1)) fun x => f x ^ 2) + (B (i + 1) - B i) + (v i * (kk p i + kk p (i + 1) + hh p i * (↑(am p) ^ 2 / ab p i - lam p)) * v i - v i * (2 * kk p (i + 1)) * v (i + 1))) ≤ ∑ i ∈ rg (aN p), ((It (xx p i) (xx p (i + 1)) fun x => u x ^ 2) + It (xx p i) (xx p (i + 1)) fun x => q x ^ 2)
  rw [Finset.sum_add_distrib, Finset.sum_add_distrib, Finset.sum_add_distrib, Finset.sum_range_sub, ← Finset.mul_sum, ← It_split F hp, ← It_split F hp, ← It_split F hp,
    show B 0 = 0 by simp [B,s,kk], show B (aN p) = 0 by simp [B,s,kk]] at C
  --> C : (lam p * It (xx p 0) (xx p (aN p)) fun x => f x ^ 2) + (0 - 0) + ∑ x ∈ rg (aN p), (v x * (kk p x + kk p (x + 1) + hh p x * (↑(am p) ^ 2 / ab p x - lam p)) * v x - v x * (2 * kk p (x + 1)) * v (x + 1)) ≤ (It (xx p 0) (xx p (aN p)) fun x => u x ^ 2) + It (xx p 0) (xx p (aN p)) fun x => q x ^ 2
  have P := F.f6 p hp v
  --> P : 0 ≤ ∑ i ∈ rg (aN p), ∑ j ∈ rg (aN p), v i * (fun a b => ((if a = b then kk p a + kk p (a + 1) + hh p a * (↑(am p) ^ 2 / ab p a - lam p) else 0) - if a + 1 = b then 2 * kk p (a + 1) else 0) + hh p a * hh p b * ∑ i ∈ rg (an p), AA p i * (ee p i a * ee p i b)) i j * v j
  linear_combination (norm := skip) C+P
  apply le_of_eq
  have e : ∑ i ∈ rg (an p), AA p i*IA p (fun x => st p (ee p i) x*f x)^2 = ∑ a ∈ rg (aN p), ∑ b ∈ rg (aN p), v a*(hh p a*hh p b*∑ i ∈ rg (an p), AA p i*(ee p i a*ee p i b))*v b := by
    simp only [It_st F hp _ cf.nice, sq_lin]; simp only [Finset.mul_sum, Finset.sum_mul]
    --> ⊢ ∑ x ∈ rg (an p), ∑ x_1 ∈ rg (aN p), ∑ i ∈ rg (aN p), AA p x * (ee p x x_1 * ee p x i * (It (xx p x_1) (xx p (x_1 + 1)) f * It (xx p i) (xx p (i + 1)) f)) = ∑ x ∈ rg (aN p), ∑ x_1 ∈ rg (aN p), ∑ i ∈ rg (an p), v x * (hh p x * hh p x_1 * (AA p i * (ee p i x * ee p i x_1))) * v x_1
    rw [Finset.sum_comm]; refine Finset.sum_congr rfl fun a ha => ?_
    --> a : ℕ;  ha : a ∈ rg (aN p)
    --> ⊢ ∑ x ∈ rg (an p), ∑ i ∈ rg (aN p), AA p x * (ee p x a * ee p x i * (It (xx p a) (xx p (a + 1)) f * It (xx p i) (xx p (i + 1)) f)) = ∑ x ∈ rg (aN p), ∑ i ∈ rg (an p), v a * (hh p a * hh p x * (AA p i * (ee p i a * ee p i x))) * v x
    rw [Finset.sum_comm]; refine Finset.sum_congr rfl fun b hb => Finset.sum_congr rfl fun i _ => ?_
    --> b : ℕ;  hb : b ∈ rg (aN p);  i : ℕ;  x✝ : i ∈ rg (an p)
    --> ⊢ AA p i * (ee p i a * ee p i b * (It (xx p a) (xx p (a + 1)) f * It (xx p b) (xx p (b + 1)) f)) = v a * (hh p a * hh p b * (AA p i * (ee p i a * ee p i b))) * v b
    rw [hv a (by simpa using ha), hv b (by simpa using hb)]; /-> ⊢ AA p i * (ee p i a * ee p i b * (hh p a * v a * (hh p b * v b))) = … -/ ring
  suffices h : ∑ a ∈ rg (aN p), ∑ b ∈ rg (aN p), v a*((if a=b then kk p a+kk p (a+1)+hh p a*((am p:ℝ)^2/ab p a-lam p) else 0)-(if a+1=b then 2*kk p (a+1) else 0))*v b = ∑ a ∈ rg (aN p), (v a*(kk p a+kk p (a+1)+hh p a*((am p:ℝ)^2/ab p a-lam p))*v a - v a*(2*kk p (a+1))*v (a+1)) by
    --> h : ∑ a ∈ rg (aN p), ∑ b ∈ rg (aN p), v a * ((if a = b then kk p a + kk p (a + 1) + hh p a * (↑(am p) ^ 2 / ab p a - lam p) else 0) - if a + 1 = b then 2 * kk p (a + 1) else 0) * v b = ∑ a ∈ rg (aN p), (v a * (kk p a + kk p (a + 1) + hh p a * (↑(am p) ^ 2 / ab p a - lam p)) * v a - v a * (2 * kk p (a + 1)) * v (a + 1))
    --> ⊢ (long)
    rw [← h,e]; simp only [mul_add, add_mul, Finset.sum_add_distrib]; ring
  refine Finset.sum_congr rfl fun a ha => ?_
  --> a : ℕ;  ha : a ∈ rg (aN p)
  --> ⊢ ∑ b ∈ rg (aN p), v a * ((if a = b then kk p a + kk p (a + 1) + hh p a * (↑(am p) ^ 2 / ab p a - lam p) else 0) - if a + 1 = b then 2 * kk p (a + 1) else 0) * v b = v a * (kk p a + kk p (a + 1) + hh p a * (↑(am p) ^ 2 / ab p a - lam p)) * v a - v a * (2 * kk p (a + 1)) * v (a + 1)
  simp only [mul_sub (v a), sub_mul, Finset.sum_sub_distrib, mul_ite, ite_mul, mul_zero, zero_mul, Finset.sum_ite_eq, if_pos ha]
  --> ⊢ (… - if a + 1 ∈ rg (aN p) then … else 0) = v a * (kk p a + kk p (a + 1) + hh p a * (↑(am p) ^ 2 / ab p a - lam p)) * v a - v a * (2 * kk p (a + 1)) * v (a + 1)
  split_ifs with j
  --> j : a + 1 ∈ rg (aN p)
  --> ⊢ … = v a * (kk p a + kk p (a + 1) + hh p a * (↑(am p) ^ 2 / ab p a - lam p)) * v a - v a * (2 * kk p (a + 1)) * v (a + 1)
  · rfl
  --> j : a + 1 ∉ rg (aN p)
  --> ⊢ v a * (kk p a + kk p (a + 1) + hh p a * (↑(am p) ^ 2 / ab p a - lam p)) * v a - 0 = v a * (kk p a + kk p (a + 1) + hh p a * (↑(am p) ^ 2 / ab p a - lam p)) * v a - v a * (2 * kk p (a + 1)) * v (a + 1)
  · rw [Finset.mem_range] at j; /-> j : ¬a + 1 < aN p -/ simp [kk,j]
end
lemma It_deriv {f p : ℝ → ℝ → ℝ} {w k : ℝ → ℝ} {l r a b x : ℝ} (cf : Continuous fun z : ℝ×ℝ => f z.1 z.2) (cp : Continuous fun z : ℝ×ℝ => p z.1 z.2) (nw : Nice w)
    (ck : Continuous k) (k0 : k x ≠ 0) (d : ∀ y, ∀ x ∈ Ioo l r, HasDerivAt (fun x => f x y) (p x y/k x) x) (hx : x ∈ Ioo l r) :
    HasDerivAt (fun x => It a b fun y => w y*f x y) (It a b (fun y => w y*p x y)/k x) x := by
  have n : Nice fun z : ℝ×ℝ => w z.2*p z.1 z.2 := by fun_prop
  obtain ⟨C,hC⟩ := isBounded_iff_forall_norm_le.1 (n.b _ ((Metric.isBounded_Ioo l r).prod (Metric.isBounded_Ioo a b)))
  --> C : ℝ;  hC : ∀ x ∈ (fun z => w z.2 * p z.1 z.2) '' Ioo l r ×ˢ Ioo a b, ‖x‖ ≤ C
  have k1 : 0 < |k x| := abs_pos.2 k0
  rw [← It_div]
  --> ⊢ HasDerivAt (fun x => It a b fun y => w y * f x y) (It a b fun x_1 => w x_1 * p x x_1 / k x) x
  refine (hasDerivAt_integral_of_dominated_loc_of_deriv_le (s:=Ioo l r ∩ {t | |k x|/2 < |k t|}) (F:=fun x y => w y*f x y) (F':=fun x y => w y*p x y/k x) (bound:=fun _ => C/(|k x|/2)) (μ:=volume.restrict (Ioo a b))
    ((isOpen_Ioo.inter (isOpen_lt (by fun_prop) (by fun_prop))).mem_nhds ⟨hx,half_lt_self k1⟩) (.of_forall fun t => (Nice.i (by fun_prop)).1) (Nice.i (by fun_prop)) (Nice.i (by fun_prop)).1 ?_ (Nice.i (by fun_prop)) (.of_forall fun y t h => ?_)).2
  --> ⊢ ∀ᵐ (a : ℝ) ∂volume.restrict (Ioo a b), ∀ x_1 ∈ Ioo l r ∩ {t | |k x| / 2 < |k t|}, ‖w a * p x_1 a / k x_1‖ ≤ C / (|k x| / 2)
  · refine ae_restrict_of_forall_mem measurableSet_Ioo fun y hy t h => ?_
    --> y : ℝ;  hy : y ∈ Ioo a b;  t : ℝ;  h : t ∈ Ioo l r ∩ {t | |k x| / 2 < |k t|}
    --> ⊢ ‖w y * p t y / k t‖ ≤ C / (|k x| / 2)
    have := hC _ ⟨(t,y),⟨h.1,hy⟩,rfl⟩
    --> this : ‖(fun z => w z.2 * p z.1 z.2) (t, y)‖ ≤ C
    rw [norm_div]; /-> ⊢ ‖w y * p t y‖ / ‖k t‖ ≤ C / (|k x| / 2) -/ exact div_le_div₀ ((norm_nonneg _).trans this) this (by positivity) (le_of_lt h.2)
  --> y t : ℝ;  h : t ∈ Ioo l r ∩ {t | |k x| / 2 < |k t|}
  --> ⊢ HasDerivAt (fun x => w y * f x y) (w y * p t y / k t) t
  · rw [mul_div_assoc]; /-> ⊢ HasDerivAt (fun x => w y * f x y) (w y * (p t y / k t)) t -/ exact (d y t h.1).const_mul _
lemma sum_dm (n m : ℕ) (f : ℕ → ℝ) : ∑ i ∈ rg (n*m), f i = ∑ i ∈ rg n, ∑ j ∈ rg m, f (i*m+j) := by
  induction n with
  | zero => simp
  | succ n i => rw [Nat.succ_mul, Finset.sum_range_add, i, Finset.sum_range_succ]
lemma dv {a b n : ℕ} (h : b < n) : (a*n+b)/n = a := by rw [add_comm, Nat.add_mul_div_right _ _ (by omega), Nat.div_eq_of_lt h, zero_add]
lemma mdd {a b n : ℕ} (h : b < n) : (a*n+b)%n = b := Nat.mul_add_mod_of_lt h
lemma sc {n : ℕ} {f g : ℕ → ℝ} (h : ∀ i < n, f i = g i) : ∑ i ∈ rg n, f i = ∑ i ∈ rg n, g i := Finset.sum_congr rfl (by simpa)
lemma sl {n : ℕ} {f g : ℕ → ℝ} (h : ∀ i < n, f i ≤ g i) : ∑ i ∈ rg n, f i ≤ ∑ i ∈ rg n, g i := Finset.sum_le_sum (by simpa)
lemma sum4 {α β : Type} (s t : Finset α) (u v : Finset β) (f : α → α → β → β → ℝ) : ∑ a ∈ s, ∑ b ∈ t, ∑ i ∈ u, ∑ j ∈ v, f a b i j = ∑ i ∈ u, ∑ j ∈ v, ∑ a ∈ s, ∑ b ∈ t, f a b i j := by
  rw [Finset.sum_comm_cycle]; exact Finset.sum_congr rfl fun _ _ => Finset.sum_comm_cycle
def CB (F : ℝ → ℝ → ℝ) (a b c d W : ℝ) := ∃ V : ℝ → ℝ → ℝ, (Continuous fun z : ℝ×ℝ => V z.1 z.2) ∧ (∀ x ∈ Ioo a b, ∀ y ∈ Ioo c d, 0 < F x y ∧ 1 ≤ F x y*V x y) ∧ It a b (fun x => It c d fun y => V x y) = W
lemma cb_iv {F : ℝ → ℝ → ℝ} {a b c d F0 u v δ H p q : ℝ} (h : a < b) (k : c < d) (hH : H = ((b-a)+(d-c))/2) (hp : p = (a+b)/2+(c+d)/2) (hq : q = (a+b)/2-(c+d)/2) (hδ : δ = |u|+|v|) (pos : 0 < iv F0 δ)
    (e : ∀ t s : ℝ, |t| ≤ 1 → |s| ≤ 1 → ∀ x ∈ Ioo a b, ∀ y ∈ Ioo c d, x+y = p+H*t → x-y = q+H*s → F0+u*t+v*s ≤ F x y) : CB F a b c d ((b-a)*(d-c)*iv F0 δ) := by
  have H0 : 0 < H := by linarith
  have l : δ < F0 := by by_contra n; /-> n : ¬δ < F0  ⊢ False -/ norm_num [iv,n] at pos
  have d0 : 0 ≤ δ := by rw [hδ]; /-> ⊢ 0 ≤ |u| + |v| -/ positivity
  have D : 0 < F0*F0-δ*δ := by nlinarith
  refine ⟨fun x y => (F0-(u*((x+y-p)/H)+v*((x-y-q)/H)))/(F0*F0-δ*δ), by fun_prop, fun x hx y hy => ?_, ?_⟩
  --> x : ℝ;  hx : x ∈ Ioo a b;  y : ℝ;  hy : y ∈ Ioo c d
  --> ⊢ 0 < F x y ∧ 1 ≤ F x y * (fun x y => (F0 - (u * ((x + y - p) / H) + v * ((x - y - q) / H))) / (F0 * F0 - δ * δ)) x y
  · have ⟨_,_⟩ := hx; have ⟨_,_⟩ := hy
    --> left✝¹ : a < x;  right✝¹ : x < b;  left✝ : c < y;  right✝ : y < d
    have t : |(x+y-p)/H| ≤ 1 := by rw [abs_div, abs_of_pos H0, div_le_one H0, abs_le]; /-> ⊢ -H ≤ x + y - p ∧ x + y - p ≤ H -/ constructor <;> linarith
    have s : |(x-y-q)/H| ≤ 1 := by rw [abs_div, abs_of_pos H0, div_le_one H0, abs_le]; /-> ⊢ -H ≤ x - y - q ∧ x - y - q ≤ H -/ constructor <;> linarith
    have e := e _ _ t s x hx y hy (by field_simp; ring) (by field_simp; /-> ⊢ x - y = q + (x - y - q) -/ ring)
    --> e : F0 + u * ((x + y - p) / H) + v * ((x - y - q) / H) ≤ F x y
    have : |u*((x+y-p)/H)+v*((x-y-q)/H)| ≤ δ := by grw [abs_add_le, abs_mul, abs_mul, t, s]; /-> ⊢ |u| * 1 + |v| * 1 ≤ δ -/ linarith
    rw [add_assoc] at e; beta_reduce
    --> e : F0 + (u * ((x + y - p) / H) + v * ((x - y - q) / H)) ≤ F x y
    --> ⊢ 0 < F x y ∧ 1 ≤ F x y * ((F0 - (u * ((x + y - p) / H) + v * ((x - y - q) / H))) / (F0 * F0 - δ * δ))
    generalize u*((x+y-p)/H)+v*((x-y-q)/H) = z at *
    --> z : ℝ;  e : F0 + z ≤ F x y;  this : |z| ≤ δ  ⊢ 0 < F x y ∧ 1 ≤ F x y * ((F0 - z) / (F0 * F0 - δ * δ))
    obtain ⟨z1,z2⟩ := abs_le.1 this
    --> z1 : -δ ≤ z;  z2 : z ≤ δ
    refine ⟨by linarith, ?_⟩
    --> ⊢ 1 ≤ F x y * ((F0 - z) / (F0 * F0 - δ * δ))
    rw [← mul_div_assoc, one_le_div D]; /-> ⊢ F0 * F0 - δ * δ ≤ F x y * (F0 - z) -/ nlinarith [sq_le_sq' z1 z2, mul_le_mul_of_nonneg_left e (show 0 ≤ F0-z by linarith)]
  --> ⊢ (It a b fun x => It c d fun y => (fun x y => (F0 - (u * ((x + y - p) / H) + v * ((x - y - q) / H))) / (F0 * F0 - δ * δ)) x y) = (b - a) * (d - c) * iv F0 δ
  · simp only [It_div]
    --> ⊢ (It a b fun x => It c d fun x_1 => F0 - (u * ((x + x_1 - p) / H) + v * ((x - x_1 - q) / H))) / (F0 * F0 - δ * δ) = (b - a) * (d - c) * iv F0 δ
    rw [It_poly h.le ((d-c)*(F0+(u+v)*(a+b)/2/H)) (-(d-c)*(u+v)/H) 0 (fun x => by
      --> x : ℝ
      --> ⊢ (It c d …) = (d - c) * (F0 + (u + v) * (a + b) / 2 / H) + -(d - c) * (u + v) / H * x + 0 * x ^ 2
      rw [It_poly k.le (F0-(u*((x-p)/H)+v*((x-q)/H))) ((v-u)/H) 0 (fun _ => by ring), hp, hq]; ring), iv, if_pos l]; /-> ⊢ ((d - c) * (F0 + (u + v) * (a + b) / 2 / H) * (b - a) + -(d - c) * (u + v) / H * (b ^ 2 - a ^ 2) / 2 + 0 * (b ^ 3 - a ^ 3) / 3) / (F0 * F0 - δ * δ) = (b - a) * (d - c) * (F0 / (F0 * F0 - δ * δ)) -/ ring
def bv (s i a b : ℕ) := ee (ja s) (i/n2 s) a*ee (jb s) (i%n2 s) b
def bs (s i : ℕ) (x y : ℝ) := st (ja s) (ee (ja s) (i/n2 s)) x*st (jb s) (ee (jb s) (i%n2 s)) y
def bsum (s : ℕ) (c : ℕ → ℝ) (x y : ℝ) := ∑ i ∈ rg (nn s), c i*bs s i x y
@[fun_prop] lemma bs_n (s i) : Nice fun z : ℝ×ℝ => bs s i z.1 z.2 := by unfold bs; /-> ⊢ Nice fun z => st (ja s) (ee (ja s) (i / n2 s)) z.1 * st (jb s) (ee (jb s) (i % n2 s)) z.2 -/ fun_prop
@[fun_prop] lemma bsum_n (s c) : Nice fun z : ℝ×ℝ => bsum s c z.1 z.2 := by unfold bsum; /-> ⊢ Nice fun z => ∑ i ∈ rg (nn s), c i * bs s i z.1 z.2 -/ fun_prop
notation:max "II" s:max f:max => IA (ja s) fun x => IA (jb s) fun y => f x y
section
variable (F : Facts) {s : ℕ} (hs : s < ns)
include F hs
lemma ha : ja s < nx := (F.f9 s hs).1
lemma hb : jb s < nx := (F.f9 s hs).2.1
lemma split2 {f : ℝ → ℝ → ℝ} (n : Nice fun z : ℝ×ℝ => f z.1 z.2 := by fun_prop) : II s f = ∑ a ∈ rg (N1 s), ∑ b ∈ rg (N2 s), It (xx (ja s) a) (xx (ja s) (a+1)) fun x => It (xx (jb s) b) (xx (jb s) (b+1)) fun y => f x y := by
  rw [It_split F (ha F hs)]; refine sc fun a _ => ?_
  --> a : ℕ;  x✝ : a < aN (ja s)  ⊢ (It (xx (ja s) a) (xx (ja s) (a + 1)) …) = …
  rw [It_eq fun x _ => It_split F (hb F hs) (f:=fun y => f x y)]; lin; /-> ⊢ (∑ i ∈ rg (aN (jb s)), It (xx (ja s) a) (xx (ja s) (a + 1)) fun x => It (xx (jb s) i) (xx (jb s) (i + 1)) fun y => f x y) = ∑ i ∈ rg (N2 s), It (xx (ja s) a) (xx (ja s) (a + 1)) fun x => It (xx (jb s) i) (xx (jb s) (i + 1)) fun y => f x y -/ rfl
lemma bsum_eq {a b x y} (h : a < N1 s) (k : b < N2 s) (hx : x ∈ Ioo (xx (ja s) a) (xx (ja s) (a+1))) (hy : y ∈ Ioo (xx (jb s) b) (xx (jb s) (b+1))) (c) : bsum s c x y = ∑ i ∈ rg (nn s), c i*bv s i a b := by
  simp only [bsum,bs,bv,st_eq F (ha F hs) h hx,st_eq F (hb F hs) k hy]
lemma WW_eq {a b} (h : a < N1 s) (k : b < N2 s) : W1 (wo s+(a*N2 s+b)) = W0 s a b := by
  simp only [W1,(F.f7 s hs).1 a h b k, Nat.add_sub_cancel_left, dv k, mdd k]
lemma BB_eq {i j} (h : i < nn s) (k : j < nn s) : BB s i j = ∑ a ∈ rg (N1 s), ∑ b ∈ rg (N2 s), W0 s a b*(bv s i a b*bv s j a b) := by
  wlog l : i ≤ j generalizing i j
  --> this : ∀ {i j : ℕ}, i < nn s → j < nn s → i ≤ j → BB s i j = ∑ a ∈ rg (N1 s), ∑ b ∈ rg (N2 s), W0 s a b * (bv s i a b * bv s j a b)
  --> l : ¬i ≤ j
  · have := this k h (by omega)
    --> this : BB s j i = ∑ a ∈ rg (N1 s), ∑ b ∈ rg (N2 s), W0 s a b * (bv s j a b * bv s i a b)
    rw [BB, min_comm, max_comm] at this; rw [BB, this]; congr! 3; /-> this : B1 (bo s + (min i j * nn s + max i j)) = …;  a✝¹ : x✝¹ ∈ rg (N1 s);  a✝ : x✝ ∈ rg (N2 s)  ⊢ bv s j x✝¹ x✝ * bv s i x✝¹ x✝ = bv s i x✝¹ x✝ * bv s j x✝¹ x✝ -/ ring
  --> l : i ≤ j
  have n0 : 0 < n2 s := Nat.pos_of_lt_mul_left h
  simp only [BB,min_eq_left l,max_eq_right l,B1,(F.f7 s hs).2.2 i h j k, Nat.add_sub_cancel_left, dv k, mdd k,B0,if_pos l]
  --> ⊢ ∑ x ∈ rg (N1 s), T1 («to» s + ((min (i % n2 s) (j % n2 s) * n2 s + max (i % n2 s) (j % n2 s)) * N1 s + x)) * ed (eo (ja s) + i / n2 s * N1 s + x) * ed (eo (ja s) + j / n2 s * N1 s + x) = …
  refine sc fun a h => ?_
  --> a : ℕ;  h : a < N1 s
  --> ⊢ T1 («to» s + (… + a)) * ed (eo (ja s) + i / n2 s * N1 s + a) * ed (eo (ja s) + j / n2 s * N1 s + a) = …
  have m := max_lt (Nat.mod_lt i n0) (Nat.mod_lt j n0)
  --> m : max (i % n2 s) (j % n2 s) < n2 s
  have m' := min_le_max.trans_lt m
  --> m' : min (i % n2 s) (j % n2 s) < n2 s
  simp only [T1,(F.f7 s hs).2.1 (min (i%n2 s) (j%n2 s)*n2 s+max (i%n2 s) (j%n2 s)) (by nlinarith) a h, Nat.add_sub_cancel_left, dv h, mdd h, dv m, mdd m, T0, if_pos min_le_max, Finset.sum_mul]
  --> ⊢ ∑ i_1 ∈ rg (N2 s), W1 (wo s + (a * N2 s + i_1)) * ed (eo (jb s) + min (i % n2 s) (j % n2 s) * N2 s + i_1) * ed (eo (jb s) + max (i % n2 s) (j % n2 s) * N2 s + i_1) * … * … = …
  refine sc fun b k => ?_
  --> b : ℕ;  k : b < N2 s  ⊢ W1 (wo s + (a * N2 s + b)) * ed (… + b) * ed (… + b) * … * … = …
  rw [WW_eq F hs h k]
  --> ⊢ W0 s a b * … * … * … * … = …
  rcases le_total (i%n2 s) (j%n2 s) with e|e <;> simp only [e,min_eq_left,min_eq_right,max_eq_left,max_eq_right,bv,ee,N1,N2] <;> ring
omit F hs in
def EE (s i j : ℕ) := (if i=j then DD s i else 0)-∑ k ∈ rg (nm s), MM s k i*MM s k j
lemma mat (c : ℕ → ℝ) : ∃ g : ℕ → ℝ, ∑ i ∈ rg (nn s), DD s i*c i^2+∑ i ∈ rg (nn s), ∑ j ∈ rg (nn s), g i*g j*BB s i j ≤ 2*∑ i ∈ rg (nn s), g i*c i+∑ k ∈ rg (nm s), (∑ i ∈ rg (nn s), MM s k i*c i)^2 := by
  have e (v : ℕ → ℝ) (j) (h : j < nn s) : ∑ i ∈ rg (nn s), EE s i j*v i = DD s j*v j-∑ k ∈ rg (nm s), MM s k j*∑ i ∈ rg (nn s), MM s k i*v i := by
    simp [EE,sub_mul,h,Finset.sum_mul,Finset.mul_sum]; rw [Finset.sum_comm]; congr! 2; /-> a✝¹ : x✝¹ ∈ rg (nm s);  a✝ : x✝ ∈ rg (nn s)  ⊢ MM s x✝¹ x✝ * MM s x✝¹ j * v x✝ = MM s x✝¹ j * (MM s x✝¹ x✝ * v x✝) -/ ring
  have e1 (i j) (h : j < nn s) : BE s i j = ∑ l ∈ rg (nn s), EE s l j*BB s i l ∨ ¬ i < nn s := by
    refine or_not_of_imp id |>.elim (fun hi => Or.inl ?_) Or.inr
    --> hi : i < nn s  ⊢ BE s i j = ∑ l ∈ rg (nn s), EE s l j * BB s i l
    rw [e _ j h, BE, mul_comm]; congr 1; refine sc fun k hk => ?_
    --> k : ℕ;  hk : k < nm s  ⊢ BM s k i * MM s k j = MM s k j * ∑ i_1 ∈ rg (nn s), MM s k i_1 * BB s i i_1
    rw [BM, if_pos ⟨hk,hi⟩]; /-> ⊢ (∑ j ∈ rg (nn s), BB s i j * MM s k j) * MM s k j = MM s k j * ∑ i_1 ∈ rg (nn s), MM s k i_1 * BB s i i_1 -/ simp only [mul_comm]
  refine ⟨fun i => ∑ j ∈ rg (nn s), EE s i j*c j, ?_⟩
  --> ⊢ ∑ i ∈ rg (nn s), DD s i * c i ^ 2 + ∑ i ∈ rg (nn s), ∑ j ∈ rg (nn s), (fun i => ∑ j ∈ rg (nn s), EE s i j * c j) i * (fun i => ∑ j ∈ rg (nn s), EE s i j * c j) j * BB s i j ≤ 2 * ∑ i ∈ rg (nn s), (fun i => ∑ j ∈ rg (nn s), EE s i j * c j) i * c i + …
  have P : 0 ≤ ∑ i ∈ rg (nn s), ∑ j ∈ rg (nn s), (EE s i j*c j*c i-∑ a ∈ rg (nn s), ∑ b ∈ rg (nn s), (EE s a i*c i)*(EE s b j*c j)*BB s a b) := by
    refine (F.f8 s hs c).trans_eq (sc fun i hi => sc fun j hj => ?_)
    --> i : ℕ;  hi : i < nn s;  j : ℕ;  hj : j < nn s
    --> ⊢ c i * (fun i j => (if i = j then DD s i else 0) - ∑ k ∈ rg (nm s), MM s k i * MM s k j - (DD s i * BE s i j - ∑ k ∈ rg (nm s), MM s k i * ME s k j)) i j * c j = EE s i j * c j * c i - …
    have : ∑ k ∈ rg (nm s), MM s k i*ME s k j = ∑ k ∈ rg (nm s), MM s k i*∑ a ∈ rg (nn s), MM s k a*BE s a j := sc fun k hk => by rw [ME, if_pos ⟨hk,hj⟩]
    beta_reduce; rw [this, ← e (fun a => BE s a j) i hi, ← EE, mul_sub, sub_mul]; congr 1; /-> ⊢ c i * EE s i j * c j = EE s i j * c j * c i -/ ring
    --> ⊢ (c i * ∑ i_1 ∈ rg (nn s), EE s i_1 i * BE s i_1 j) * c j = …
    rw [Finset.mul_sum, Finset.sum_mul]; refine sc fun a h => ?_
    --> a : ℕ;  h : a < nn s
    --> ⊢ c i * (EE s a i * BE s a j) * c j = ∑ b ∈ rg (nn s), EE s a i * c i * (EE s b j * c j) * BB s a b
    simp only [(e1 a j hj).resolve_right (not_not.2 h), Finset.mul_sum, Finset.sum_mul]; congr! 1; /-> a✝ : x✝ ∈ rg (nn s)  ⊢ c i * (EE s a i * (EE s x✝ j * BB s a x✝)) * c j = EE s a i * c i * (EE s x✝ j * c j) * BB s a x✝ -/ ring
  simp only [Finset.sum_sub_distrib] at P; rw [sum4] at P
  --> P : 0 ≤ ∑ x ∈ rg (nn s), ∑ x_1 ∈ rg (nn s), EE s x x_1 * c x_1 * c x - ∑ i ∈ rg (nn s), ∑ j ∈ rg (nn s), ∑ a ∈ rg (nn s), ∑ b ∈ rg (nn s), EE s i a * c a * (EE s j b * c b) * BB s i j
  have Q : ∑ i ∈ rg (nn s), ∑ j ∈ rg (nn s), EE s i j*c j*c i = ∑ i ∈ rg (nn s), DD s i*c i^2-∑ k ∈ rg (nm s), (∑ i ∈ rg (nn s), MM s k i*c i)^2 := by
    simp only [EE,sub_mul,Finset.sum_sub_distrib,sq_lin,Finset.sum_mul]; congr 1
    --> ⊢ ∑ x ∈ rg (nn s), ∑ x_1 ∈ rg (nn s), (if x = x_1 then DD s x else 0) * c x_1 * c x = ∑ i ∈ rg (nn s), DD s i * c i ^ 2
    · exact sc fun i h => by simp [h]; /-> i : ℕ;  h : i < nn s  ⊢ DD s i * c i * c i = DD s i * c i ^ 2 -/ ring
    --> ⊢ ∑ x ∈ rg (nn s), ∑ x_1 ∈ rg (nn s), ∑ i ∈ rg (nm s), MM s i x * MM s i x_1 * c x_1 * c x = ∑ x ∈ rg (nm s), ∑ i ∈ rg (nn s), ∑ j ∈ rg (nn s), MM s x i * MM s x j * (c i * c j)
    · rw [Finset.sum_comm_cycle]; congr! 3; /-> a✝² : x✝² ∈ rg (nm s);  a✝¹ : x✝¹ ∈ rg (nn s);  a✝ : x✝ ∈ rg (nn s)  ⊢ MM s x✝² x✝¹ * MM s x✝² x✝ * c x✝ * c x✝¹ = MM s x✝² x✝¹ * MM s x✝² x✝ * (c x✝¹ * c x✝) -/ ring
  simp only [Finset.sum_mul_sum]; simp only [Finset.sum_mul]; /-> ⊢ ∑ i ∈ rg (nn s), DD s i * c i ^ 2 + ∑ x ∈ rg (nn s), ∑ x_1 ∈ rg (nn s), ∑ x_2 ∈ rg (nn s), ∑ i ∈ rg (nn s), EE s x x_2 * c x_2 * (EE s x_1 i * c i) * BB s x x_1 ≤ 2 * ∑ x ∈ rg (nn s), ∑ i ∈ rg (nn s), EE s x i * c i * c x + … -/ linarith
variable {f p q G : ℝ → ℝ → ℝ} {μ : ℝ} (cf : Continuous fun z : ℝ×ℝ => f z.1 z.2)
  (cp : Continuous fun z : ℝ×ℝ => p z.1 z.2) (cq : Continuous fun z : ℝ×ℝ => q z.1 z.2) (cG : Continuous fun z : ℝ×ℝ => G z.1 z.2)
  (d1 : ∀ y, ∀ x ∈ Ioo 1 (xx (ja s) (aN (ja s))), HasDerivAt (fun x => f x y) (p x y/√(aw 1 x)) x)
  (d2' : ∀ x, ∀ y ∈ Ioo (-1) 1, HasDerivAt (fun y => f x y) (q x y/√(aw 0 y)) y)
  (d3 : ∀ x y, μ*f x y = √(aw 1 x)*√(aw 0 y)*G x y) (m1 : (am (ja s):ℝ)^2 ≤ μ^2) (m2 : (am (jb s):ℝ)^2 ≤ μ^2)
omit F hs in
lemma aw0 {y : ℝ} (h : y ∈ Ioo (-1) 1) : 0 < aw 0 y := by simp [aw]; /-> ⊢ |y| < 1 -/ exact abs_lt.2 h
omit F hs in
lemma aw1 {y X : ℝ} (h : y ∈ Ioo 1 X) : 0 < aw 1 y := by simp [aw]; /-> ⊢ 1 < |y| -/ exact lt_abs.2 (.inl h.1)
include cf cp cq cG d1 d2' d3 m1 m2
lemma tensor : lam (ja s)*II s (fun x y => f x y^2) ≤ II s (fun x y => p x y^2+q x y^2+(√(aw 0 y)*G x y)^2+(√(aw 1 x)*G x y)^2)+∑ i ∈ rg (nn s), DD s i*II s (fun x y => bs s i x y*f x y)^2 := by
  obtain ⟨ha,hb,s1,s2,x0,y0,y1,HA,_⟩ := F.f9 s hs
  --> ha : ja s < nx;  hb : jb s < nx;  s1 : sg (ja s) = 1;  s2 : sg (jb s) = 0;  x0 : xx (ja s) 0 = 1
  --> y0 : xx (jb s) 0 = -1;  y1 : xx (jb s) (N2 s) = 1
  --> HA : ∀ i < n1 s, AA (ja s) i ≤ lam (jb s) ∧ ee (ja s) i 0 = 0
  --> right✝ : (∀ a < N1 s, ∀ b < N2 s, 0 < WW s a b ∧ (a = 0 ∨ 0 < od (pc s a b) (qc s a b) (Hc s a b))) ∧ ∑ a ∈ rg (N1 s), trr s a ≤ trs s
  have A := It_le (a:=xx (jb s) 0) (b:=xx (jb s) (aN (jb s))) fun y _ => oneD F ha (f:=fun x => f x y) (u:=fun x => p x y) (q:=fun x => √(aw 0 y)*G x y) ⟨by fun_prop, by fun_prop, by rw [s1,x0]; exact d1 y⟩ (by fun_prop) (fun x => by rw [s1,d3]; ring) m1
  have B1 := It_le (a:=xx (jb s) 0) (b:=xx (jb s) (aN (jb s))) fun y _ => bessel F ha (fun x => q x y)
  --> B1 : (It (xx (jb s) 0) (xx (jb s) (aN (jb s))) fun y => ∑ i ∈ rg (an (ja s)), (It (xx (ja s) 0) (xx (ja s) (aN (ja s))) fun x => st (ja s) (ee (ja s) i) x * q x y) ^ 2) ≤ It (xx (jb s) 0) (xx (jb s) (aN (jb s))) fun y => It (xx (ja s) 0) (xx (ja s) (aN (ja s))) fun x => q x y ^ 2
  have B2 := It_le (a:=xx (jb s) 0) (b:=xx (jb s) (aN (jb s))) fun y _ => bessel F ha (fun x => √(aw 1 x)*G x y)
  --> B2 : (It (xx (jb s) 0) (xx (jb s) (aN (jb s))) fun y => ∑ i ∈ rg (an (ja s)), (It (xx (ja s) 0) (xx (ja s) (aN (ja s))) fun x => st (ja s) (ee (ja s) i) x * (√(aw 1 x) * G x y)) ^ 2) ≤ It (xx (jb s) 0) (xx (jb s) (aN (jb s))) fun y => It (xx (ja s) 0) (xx (ja s) (aN (ja s))) fun x => (√(aw 1 x) * G x y) ^ 2
  let C (i) (f : ℝ → ℝ → ℝ) (y) := IA (ja s) fun x => st (ja s) (ee (ja s) i) x*f x y
  have cC (i) (f : ℝ → ℝ → ℝ) (h : Continuous fun z : ℝ×ℝ => f z.1 z.2) : Continuous (C i f) := by
    simp (disch := fun_prop) only [C, It_st F ha]; /-> ⊢ Continuous fun y => ∑ a ∈ rg (aN (ja s)), ee (ja s) i a * It (xx (ja s) a) (xx (ja s) (a + 1)) fun x => f x y -/ fun_prop
  have K : ∀ i < n1 s, AA (ja s) i*IA (jb s) (fun y => C i f y^2) ≤ IA (jb s) (fun y => C i q y^2)+IA (jb s) (fun y => C i (fun x y => √(aw 1 x)*G x y) y^2)+∑ j ∈ rg (n2 s), DD s (i*n2 s+j)*II s (fun x y => bs s (i*n2 s+j) x y*f x y)^2 := by
    intro i hi
    --> i : ℕ;  hi : i < n1 s
    have a := oneD F hb ⟨cC i f cf, cC i q cq, by
      --> ⊢ ∀ x ∈ Ioo (xx (jb s) 0) (xx (jb s) (aN (jb s))), HasDerivAt (C i f) (C i q x / √(aw (sg (jb s)) x)) x
      rw [s2,y0,← N2,y1]; intro y hy
      --> y : ℝ;  hy : y ∈ Ioo (-1) 1  ⊢ HasDerivAt (C i f) (C i q y / √(aw 0 y)) y
      exact It_deriv (f:=fun y x => f x y) (p:=fun y x => q x y) (k:=fun y => √(aw 0 y)) (by fun_prop) (by fun_prop) (by fun_prop) (by fun_prop) (sqrt_pos.2 (aw0 hy)).ne' d2' hy⟩ (cC i (fun x y => √(aw 1 x)*G x y) (by fun_prop)) (fun y => by
        --> y : ℝ  ⊢ μ * C i f y = √(aw (sg (jb s)) y) * C i (fun x y => √(aw 1 x) * G x y) y
        simp only [C,s2,← It_mul]; exact It_eq fun x _ => by rw [mul_left_comm,d3]; ring) m2
    --> a : (lam (jb s) * It (xx (jb s) 0) (xx (jb s) (aN (jb s))) fun x => C i f x ^ 2) ≤ ((It (xx (jb s) 0) (xx (jb s) (aN (jb s))) fun x => C i q x ^ 2) + It (xx (jb s) 0) (xx (jb s) (aN (jb s))) fun x => C i (fun x y => √(aw 1 x) * G x y) x ^ 2) + ∑ i_1 ∈ rg (an (jb s)), AA (jb s) i_1 * (It (xx (jb s) 0) (xx (jb s) (aN (jb s))) fun x => st (jb s) (ee (jb s) i_1) x * C i f x) ^ 2
    have b := mul_le_mul_of_nonneg_left (bessel F hb _ (cC i f cf).nice) (sub_nonneg.2 (HA i hi).1)
    --> b : (lam (jb s) - AA (ja s) i) * ∑ i_1 ∈ rg (an (jb s)), (It (xx (jb s) 0) (xx (jb s) (aN (jb s))) fun x => st (jb s) (ee (jb s) i_1) x * C i f x) ^ 2 ≤ (lam (jb s) - AA (ja s) i) * It (xx (jb s) 0) (xx (jb s) (aN (jb s))) fun x => C i f x ^ 2
    have c : ∀ j < n2 s, (AA (jb s) j-(lam (jb s)-AA (ja s) i))*IA (jb s) (fun y => st (jb s) (ee (jb s) j) y*C i f y)^2 ≤ DD s (i*n2 s+j)*II s (fun x y => bs s (i*n2 s+j) x y*f x y)^2 := fun j hj => by
      --> j : ℕ;  hj : j < n2 s
      --> ⊢ (AA (jb s) j - (lam (jb s) - AA (ja s) i)) * (It (xx (jb s) 0) (xx (jb s) (aN (jb s))) fun y => st (jb s) (ee (jb s) j) y * C i f y) ^ 2 ≤ …
      simp only [DD,bs,dv hj,mdd hj,C,← It_mul]; rw [It_swap]
      --> ⊢ … * (It (xx (ja s) 0) (xx (ja s) (aN (ja s))) fun y => It (xx (jb s) 0) (xx (jb s) (aN (jb s))) fun x => st (jb s) (ee (jb s) j) x * (st (ja s) (ee (ja s) i) y * f y x)) ^ 2 ≤ max (AA (ja s) i + AA (jb s) j - lam (jb s)) (cap s) * (It (xx (ja s) 0) (xx (ja s) (aN (ja s))) fun x => It (xx (jb s) 0) (xx (jb s) (aN (jb s))) fun y => st (ja s) (ee (ja s) i) x * st (jb s) (ee (jb s) j) y * f x y) ^ 2
      refine (mul_le_mul_of_nonneg_right (le_max_left _ _) (sq_nonneg _)).trans_eq' ?_
      --> ⊢ … * … = (AA (jb s) j - (lam (jb s) - AA (ja s) i)) * (It (xx (ja s) 0) (xx (ja s) (aN (ja s))) fun y => It (xx (jb s) 0) (xx (jb s) (aN (jb s))) fun x => st (jb s) (ee (jb s) j) x * (st (ja s) (ee (ja s) i) y * f y x)) ^ 2
      congr 1; ring; congr! 5; /-> ⊢ st (ja s) (ee (ja s) i) x✝¹ * st (jb s) (ee (jb s) j) x✝ * f x✝¹ x✝ = st (jb s) (ee (jb s) j) x✝ * (st (ja s) (ee (ja s) i) x✝¹ * f x✝¹ x✝) -/ ring
    have c := sl c
    --> c : ∑ i_1 ∈ rg (n2 s), (AA (jb s) i_1 - (lam (jb s) - AA (ja s) i)) * (It (xx (jb s) 0) (xx (jb s) (aN (jb s))) fun y => st (jb s) (ee (jb s) i_1) y * C i f y) ^ 2 ≤ ∑ i_1 ∈ rg (n2 s), DD s (i * n2 s + i_1) * (It (xx (ja s) 0) (xx (ja s) (aN (ja s))) fun x => It (xx (jb s) 0) (xx (jb s) (aN (jb s))) fun y => (fun x y => bs s (i * n2 s + i_1) x y * f x y) x y) ^ 2
    simp only [sub_mul (AA _ _), Finset.sum_sub_distrib, ← Finset.mul_sum] at c
    --> c : ∑ x ∈ rg (n2 s), AA (jb s) x * (It (xx (jb s) 0) (xx (jb s) (aN (jb s))) fun y => st (jb s) (ee (jb s) x) y * C i f y) ^ 2 - (lam (jb s) - AA (ja s) i) * ∑ i_1 ∈ rg (n2 s), … ≤ ∑ x ∈ rg (n2 s), DD s (i * n2 s + x) * (It (xx (ja s) 0) (xx (ja s) (aN (ja s))) fun x_1 => It (xx (jb s) 0) (xx (jb s) (aN (jb s))) fun y => bs s (i * n2 s + x) x_1 y * f x_1 y) ^ 2
    unfold n2 at c ⊢; linarith
  have K := sl K
  --> K : (∑ i ∈ rg (n1 s), AA (ja s) i * …) ≤ ∑ i ∈ rg (n1 s), (… + …)
  rw [nn,sum_dm,It_swap,It_swap (a:=xx (ja s) 0)]
  simp only [C,Finset.sum_add_distrib,n1] at K ⊢
  lin at A B1 B2 ⊢; /-> B1 : (∑ i ∈ rg (an (ja s)), It (xx (jb s) 0) (xx (jb s) (aN (jb s))) fun x => (It (xx (ja s) 0) (xx (ja s) (aN (ja s))) fun x_1 => st (ja s) (ee (ja s) i) x_1 * q x_1 x) ^ 2) ≤ …;  B2 : (∑ i ∈ rg (an (ja s)), It (xx (jb s) 0) (xx (jb s) (aN (jb s))) fun x => (It (xx (ja s) 0) (xx (ja s) (aN (ja s))) fun x_1 => st (ja s) (ee (ja s) i) x_1 * (√(aw 1 x_1) * G x_1 x)) ^ 2) ≤ …  ⊢ (long) -/ linarith
lemma mode {U : ℝ → ℝ → ℝ} (nU : Nice fun z : ℝ×ℝ => U z.1 z.2)
    (hU : ∀ a < N1 s, ∀ b < N2 s, CB (fun x y => lam (ja s)-U x y) (xx (ja s) a) (xx (ja s) (a+1)) (xx (jb s) b) (xx (jb s) (b+1)) (W0 s a b)) :
    II s (fun x y => U x y*f x y^2) ≤ II s (fun x y => p x y^2+q x y^2+(√(aw 0 y)*G x y)^2+(√(aw 1 x)*G x y)^2)+∑ k ∈ rg (nm s), II s (fun x y => bsum s (MM s k) x y*f x y)^2 := by
  have T := tensor F hs cf cp cq cG d1 d2' d3 m1 m2
  obtain ⟨g,M⟩ := mat F hs fun i => II s (fun x y => bs s i x y*f x y)
  --> g : ℕ → ℝ
  have e (c) : II s (fun x y => bsum s c x y*f x y) = ∑ i ∈ rg (nn s), c i*II s (fun x y => bs s i x y*f x y) := by
    simp only [bsum,Finset.sum_mul,mul_assoc]; /-> ⊢ (It (xx (ja s) 0) (xx (ja s) (aN (ja s))) fun x => It (xx (jb s) 0) (xx (jb s) (aN (jb s))) fun y => ∑ x_1 ∈ rg (nn s), c x_1 * (bs s x_1 x y * f x y)) = ∑ x ∈ rg (nn s), c x * It (xx (ja s) 0) (xx (ja s) (aN (ja s))) fun x_1 => It (xx (jb s) 0) (xx (jb s) (aN (jb s))) fun y => bs s x x_1 y * f x_1 y -/ lin
  have B : II s (fun x y => 2*(bsum s g x y*f x y)-lam (ja s)*f x y^2+U x y*f x y^2) ≤ ∑ i ∈ rg (nn s), ∑ j ∈ rg (nn s), g i*g j*BB s i j := by
    trans ∑ a ∈ rg (N1 s), ∑ b ∈ rg (N2 s), (∑ i ∈ rg (nn s), g i*bv s i a b)^2*W0 s a b
    --> ⊢ … ≤ ∑ a ∈ rg (N1 s), ∑ b ∈ rg (N2 s), (∑ i ∈ rg (nn s), g i * bv s i a b) ^ 2 * W0 s a b
    · rw [split2 F hs]; refine sl fun a h => sl fun b k => ?_
      --> a : ℕ;  h : a < N1 s;  b : ℕ;  k : b < N2 s
      --> ⊢ (It (xx (ja s) a) (xx (ja s) (a + 1)) fun x => It (xx (jb s) b) (xx (jb s) (b + 1)) fun y => …) ≤ …
      obtain ⟨V,cV,h1,h2⟩ := hU a h b k
      --> V : ℝ → ℝ → ℝ;  cV : Continuous fun z => V z.1 z.2
      --> h1 : ∀ x ∈ Ioo (xx (ja s) a) (xx (ja s) (a + 1)), ∀ y ∈ Ioo (xx (jb s) b) (xx (jb s) (b + 1)), 0 < (fun x y => lam (ja s) - U x y) x y ∧ 1 ≤ (fun x y => lam (ja s) - U x y) x y * V x y
      --> h2 : (It (xx (ja s) a) (xx (ja s) (a + 1)) fun x => It (xx (jb s) b) (xx (jb s) (b + 1)) fun y => V x y) = W0 s a b
      simp only [← h2, ← It_mul]
      --> ⊢ … ≤ It (xx (ja s) a) (xx (ja s) (a + 1)) fun x => It (xx (jb s) b) (xx (jb s) (b + 1)) fun x_1 => … * V x x_1
      refine It_le fun x hx => It_le fun y hy => ?_
      --> x : ℝ;  hx : x ∈ Ioo (xx (ja s) a) (xx (ja s) (a + 1));  y : ℝ
      --> hy : y ∈ Ioo (xx (jb s) b) (xx (jb s) (b + 1))
      --> ⊢ 2 * (bsum s g x y * f x y) - lam (ja s) * f x y ^ 2 + U x y * f x y ^ 2 ≤ (∑ i ∈ rg (nn s), g i * bv s i a b) ^ 2 * V x y
      rw [← bsum_eq F hs h k hx hy]
      --> ⊢ 2 * (bsum s g x y * f x y) - lam (ja s) * f x y ^ 2 + U x y * f x y ^ 2 ≤ bsum s g x y ^ 2 * V x y
      obtain ⟨u,v⟩ := h1 x hx y hy
      --> u : 0 < (fun x y => lam (ja s) - U x y) x y;  v : 1 ≤ (fun x y => lam (ja s) - U x y) x y * V x y
      apply le_of_mul_le_mul_left _ u
      --> ⊢ (fun x y => lam (ja s) - U x y) x y * (… + U x y * f x y ^ 2) ≤ (fun x y => lam (ja s) - U x y) x y * (bsum s g x y ^ 2 * V x y)
      linear_combination bsum s g x y^2*v+sq_nonneg (bsum s g x y-(lam (ja s)-U x y)*f x y)
    --> ⊢ ∑ a ∈ rg (N1 s), ∑ b ∈ rg (N2 s), (∑ i ∈ rg (nn s), g i * bv s i a b) ^ 2 * W0 s a b ≤ …
    · simp only [sq_lin,Finset.sum_mul]; rw [sum4]; refine sl fun i h => sl fun j k => le_of_eq ?_
      --> i : ℕ;  h : i < nn s;  j : ℕ;  k : j < nn s
      --> ⊢ ∑ a ∈ rg (N1 s), ∑ b ∈ rg (N2 s), g i * g j * (bv s i a b * bv s j a b) * W0 s a b = g i * g j * BB s i j
      simp only [BB_eq F hs h k,Finset.mul_sum]; congr! 2; /-> a✝¹ : x✝¹ ∈ rg (N1 s);  a✝ : x✝ ∈ rg (N2 s)  ⊢ g i * g j * (bv s i x✝¹ x✝ * bv s j x✝¹ x✝) * W0 s x✝¹ x✝ = g i * g j * (W0 s x✝¹ x✝ * (bv s i x✝¹ x✝ * bv s j x✝¹ x✝)) -/ ring
  beta_reduce at *; lin at B; simp only [e] at B ⊢; linarith
omit cf cp cq cG d1 d2' d3 m1 m2
lemma trace {ω : ℝ → ℝ} (nω : Nice ω) (anti : Antitone ω) (pos : ∀ r, 0 ≤ ω r) (e : ow (jc s) (jk s) = ω) :
    ∃ n : ℕ → ℝ → ℝ → ℝ, (∀ k, Nice fun z : ℝ×ℝ => n k z.1 z.2) ∧ (∀ k x, ∀ y ∈ Ioo (-1) 1, (x^2-y^2)*n k x y = bsum s (MM s k) x y) ∧
    ∑ k ∈ rg (nm s), II s (fun x y => ω (x+y)*((x^2-y^2)*n k x y^2)) ≤ trs s := by
  obtain ⟨ha,hb,s1,s2,x0,y0,y1,HA,HW,T⟩ := F.f9 s hs
  --> ha : ja s < nx;  hb : jb s < nx;  s1 : sg (ja s) = 1;  s2 : sg (jb s) = 0;  x0 : xx (ja s) 0 = 1
  --> y0 : xx (jb s) 0 = -1;  y1 : xx (jb s) (N2 s) = 1
  --> HA : ∀ i < n1 s, AA (ja s) i ≤ lam (jb s) ∧ ee (ja s) i 0 = 0
  --> HW : ∀ a < N1 s, ∀ b < N2 s, 0 < WW s a b ∧ (a = 0 ∨ 0 < od (pc s a b) (qc s a b) (Hc s a b))
  --> T : ∑ a ∈ rg (N1 s), trr s a ≤ trs s
  have x1 : 1 < xx (ja s) 1 := x0 ▸ xlt F ha (F.f4 _ ha).2.1
  have z (c x y) (h : x ≤ xx (ja s) 1) : bsum s c x y = 0 := Finset.sum_eq_zero fun i hi => by
    --> c : ℕ → ℝ;  x y : ℝ;  h : x ≤ xx (ja s) 1;  i : ℕ;  hi : i ∈ rg (nn s)  ⊢ c i * bs s i x y = 0
    rw [bs,st,Finset.sum_eq_zero]; /-> ⊢ c i * (0 * st (jb s) (ee (jb s) (i % n2 s)) y) = 0 -/ simp
    --> ⊢ ∀ x_1 ∈ rg (aN (ja s)), (if x ∈ Ioo (xx (ja s) x_1) (xx (ja s) (x_1 + 1)) then ee (ja s) (i / n2 s) x_1 else 0) = 0
    intro a k; rw [Finset.mem_range] at *
    --> hi : i < nn s;  a : ℕ;  k : a < aN (ja s)
    --> ⊢ (if x ∈ Ioo (xx (ja s) a) (xx (ja s) (a + 1)) then ee (ja s) (i / n2 s) a else 0) = 0
    rcases a.eq_zero_or_pos with rfl|p
    --> k : 0 < aN (ja s)
    --> ⊢ (if x ∈ Ioo (xx (ja s) 0) (xx (ja s) (0 + 1)) then ee (ja s) (i / n2 s) 0 else 0) = 0
    · simp [(HA _ (Nat.div_lt_of_lt_mul (by rwa [mul_comm]))).2]
    --> p : a > 0
    · exact if_neg fun j => by linarith [j.1, xle F ha (a:=1) p k.le]
  obtain ⟨I,cI,hI⟩ : ∃ I : ℝ → ℝ, Continuous I ∧ ∀ w, xx (ja s) 1-1 ≤ w → I w = w⁻¹ :=
    ⟨fun w => (max w (xx (ja s) 1-1))⁻¹, .inv₀ (by fun_prop) fun w => (lt_max_of_lt_right (by linarith)).ne', fun w h => by simp only [max_eq_left h]⟩
  have W (c x y) (hy : y ∈ Ioo (-1) 1) : (x^2-y^2)*(I (x^2-y^2)*bsum s c x y) = bsum s c x y := by
    rcases le_total x (xx (ja s) 1) with h|h
    --> h : x ≤ xx (ja s) 1
    · simp [z c x y h]
    --> h : xx (ja s) 1 ≤ x
    · have : xx (ja s) 1-1 ≤ x^2-y^2 := by nlinarith [hy.1,hy.2]
      rw [hI _ this, mul_inv_cancel_left₀ (by linarith)]
  refine ⟨fun k x y => I (x^2-y^2)*bsum s (MM s k) x y, by intro; fun_prop, fun k => W _, le_trans ?_ T⟩
  --> ⊢ (∑ k ∈ rg (nm s), It (xx (ja s) 0) (xx (ja s) (aN (ja s))) fun x => It (xx (jb s) 0) (xx (jb s) (aN (jb s))) fun y => (fun x y => ω (x + y) * ((x ^ 2 - y ^ 2) * (fun k x y => I (x ^ 2 - y ^ 2) * bsum s (MM s k) x y) k x y ^ 2)) x y) ≤ ∑ a ∈ rg (N1 s), trr s a
  rw [sc fun k _ => split2 F hs (f:=fun x y => ω (x+y)*((x^2-y^2)*(I (x^2-y^2)*bsum s (MM s k) x y)^2)), Finset.sum_comm]
  --> ⊢ (∑ y ∈ rg (N1 s), ∑ x ∈ rg (nm s), ∑ b ∈ rg (N2 s), It (xx (ja s) y) (xx (ja s) (y + 1)) fun x_1 => It (xx (jb s) b) (xx (jb s) (b + 1)) fun y => ω (x_1 + y) * ((x_1 ^ 2 - y ^ 2) * (I (x_1 ^ 2 - y ^ 2) * bsum s (MM s x) x_1 y) ^ 2)) ≤ ∑ a ∈ rg (N1 s), trr s a
  refine sl fun a h => ?_
  --> a : ℕ;  h : a < N1 s
  --> ⊢ (∑ x ∈ rg (nm s), ∑ b ∈ rg (N2 s), It (xx (ja s) a) (xx (ja s) (a + 1)) …) ≤ trr s a
  rw [Finset.sum_comm]; refine sl fun b k => ?_
  --> b : ℕ;  k : b < N2 s
  --> ⊢ (∑ x ∈ rg (nm s), …) ≤ OO s a b * ∑ k ∈ rg (nm s), (∑ l ∈ rg (n2 s), (fun k l => ∑ i ∈ rg (n1 s), MM s k (i * n2 s + l) * ee (ja s) i a) k l * ed (eo (jb s) + l * N2 s + b)) ^ 2
  rw [Finset.mul_sum]; refine sl fun j _ => ?_
  --> j : ℕ;  x✝ : j < nm s
  --> ⊢ (It (xx (ja s) a) (xx (ja s) (a + 1)) fun x => It (xx (jb s) b) (xx (jb s) (b + 1)) fun y => ω (x + y) * ((x ^ 2 - y ^ 2) * (I (x ^ 2 - y ^ 2) * bsum s (MM s j) x y) ^ 2)) ≤ OO s a b * (∑ l ∈ rg (n2 s), … j l * ed (eo (jb s) + l * N2 s + b)) ^ 2
  rcases eq_or_ne a 0 with rfl|a0
  --> h : 0 < N1 s
  --> ⊢ (It (xx (ja s) 0) (xx (ja s) (0 + 1)) …) ≤ OO s 0 b * (∑ l ∈ rg (n2 s), (fun k l => ∑ i ∈ rg (n1 s), MM s k (i * n2 s + l) * ee (ja s) i 0) j l * ed (eo (jb s) + l * N2 s + b)) ^ 2
  · rw [It_eq (g:=fun _ => 0) fun x hx => by simp [z _ x _ hx.2.le, It]]; /-> ⊢ (It (xx (ja s) 0) (xx (ja s) (0 + 1)) fun x => 0) ≤ … -/ simp [OO,It]
  --> a0 : a ≠ 0
  have H0 : 0 < Hc s a b := by unfold Hc hh; /-> ⊢ 0 < (xx (ja s) (a + 1) - xx (ja s) a + (xx (jb s) (b + 1) - xx (jb s) b)) / 2 -/ linarith [xlt F ha h, xlt F hb k]
  have r1 := xle F ha a.zero_le h.le
  --> r1 : xx (ja s) 0 ≤ xx (ja s) a
  have r2 := xle F hb b.zero_le k.le
  --> r2 : xx (jb s) 0 ≤ xx (jb s) b
  have r3 := xle F hb (a:=b+1) (b:=N2 s) k le_rfl
  --> r3 : xx (jb s) (b + 1) ≤ xx (jb s) (N2 s)
  have r4 := xlt F ha h; have r5 := xlt F hb k
  --> r4 : xx (ja s) a < xx (ja s) (a + 1);  r5 : xx (jb s) b < xx (jb s) (b + 1)
  have p0 : 0 ≤ pc s a b := by unfold pc xc; /-> ⊢ 0 ≤ (xx (ja s) a + xx (ja s) (a + 1)) / 2 + (xx (jb s) b + xx (jb s) (b + 1)) / 2 -/ linarith
  have q0 : 0 ≤ qc s a b := by unfold qc xc; /-> ⊢ 0 ≤ (xx (ja s) a + xx (ja s) (a + 1)) / 2 - (xx (jb s) b + xx (jb s) (b + 1)) / 2 -/ linarith
  obtain ⟨V,cV,h1,h2⟩ := cb_iv (F:=fun x y => x^2-y^2) (H:=Hc s a b) (p:=pc s a b) (q:=qc s a b) (u:=Hc s a b*qc s a b) (v:=Hc s a b*pc s a b) r4 r5 rfl rfl rfl
    (by rw [abs_of_nonneg (by positivity), abs_of_nonneg (by positivity)]; ring) (show 0 < iv _ (_*(_+_)) from ((HW a h b k).2.resolve_left a0)) (fun t u ht hu x _ y _ e1 e2 => by
      --> t u : ℝ;  ht : |t| ≤ 1;  hu : |u| ≤ 1;  x : ℝ;  x✝¹ : x ∈ Ioo (xx (ja s) a) (xx (ja s) (a + 1))
      --> y : ℝ;  x✝ : y ∈ Ioo (xx (jb s) b) (xx (jb s) (b + 1));  e1 : x + y = pc s a b + Hc s a b * t
      --> e2 : x - y = qc s a b + Hc s a b * u
      --> ⊢ pc s a b * qc s a b - Hc s a b * Hc s a b + Hc s a b * qc s a b * t + Hc s a b * pc s a b * u ≤ x ^ 2 - y ^ 2
      rw [sq_sub_sq,e1,e2]
      --> ⊢ … ≤ (pc s a b + Hc s a b * t) * (qc s a b + Hc s a b * u)
      have : |t*u| ≤ 1 := by grw [abs_mul,ht,hu]; /-> ⊢ 1 * 1 ≤ 1 -/ simp
      linear_combination Hc s a b^2*(abs_le.1 this).1)
  --> V : ℝ → ℝ → ℝ;  cV : Continuous fun z => V z.1 z.2
  --> h1 : ∀ x ∈ Ioo (xx (ja s) a) (xx (ja s) (a + 1)), ∀ y ∈ Ioo (xx (jb s) b) (xx (jb s) (b + 1)), 0 < (fun x y => x ^ 2 - y ^ 2) x y ∧ 1 ≤ (fun x y => x ^ 2 - y ^ 2) x y * V x y
  --> h2 : (It (xx (ja s) a) (xx (ja s) (a + 1)) fun x => It (xx (jb s) b) (xx (jb s) (b + 1)) fun y => V x y) = (xx (ja s) (a + 1) - xx (ja s) a) * (xx (jb s) (b + 1) - xx (jb s) b) * iv (pc s a b * qc s a b - Hc s a b * Hc s a b) (Hc s a b * (pc s a b + qc s a b))
  have E : (∑ l ∈ rg (n2 s), (∑ i ∈ rg (n1 s), MM s j (i*n2 s+l)*ee (ja s) i a)*ed (eo (jb s)+l*N2 s+b)) = ∑ i ∈ rg (nn s), MM s j i*bv s i a b := by
    rw [nn,sum_dm,Finset.sum_comm]; refine sc fun l hl => ?_
    --> l : ℕ;  hl : l < n2 s  ⊢ … = ∑ x ∈ rg (n1 s), MM s j (x * n2 s + l) * bv s (x * n2 s + l) a b
    simp only [bv,dv hl,mdd hl,Finset.sum_mul,mul_assoc]; /-> ⊢ ∑ x ∈ rg (n1 s), MM s j (x * n2 s + l) * (ee (ja s) x a * ed (eo (jb s) + l * N2 s + b)) = ∑ x ∈ rg (n1 s), MM s j (x * n2 s + l) * (ee (ja s) x a * ee (jb s) l b) -/ rfl
  beta_reduce; rw [E,OO,if_neg a0,od,hh,hh,← h2,e,mul_assoc,mul_comm]
  --> ⊢ … ≤ ω (pc s a b - Hc s a b) * (∑ i ∈ rg (nn s), MM s j i * bv s i a b) ^ 2 * It (xx (ja s) a) (xx (ja s) (a + 1)) fun x => It (xx (jb s) b) (xx (jb s) (b + 1)) fun y => V x y
  simp only [← It_mul]
  --> ⊢ … ≤ It (xx (ja s) a) (xx (ja s) (a + 1)) fun x => It (xx (jb s) b) (xx (jb s) (b + 1)) fun x_1 => … * V x x_1
  refine It_le fun x hx => It_le fun y hy => ?_
  --> x : ℝ;  hx : x ∈ Ioo (xx (ja s) a) (xx (ja s) (a + 1));  y : ℝ
  --> hy : y ∈ Ioo (xx (jb s) b) (xx (jb s) (b + 1))
  --> ⊢ ω (x + y) * ((x ^ 2 - y ^ 2) * (I (x ^ 2 - y ^ 2) * bsum s (MM s j) x y) ^ 2) ≤ ω (pc s a b - Hc s a b) * (∑ i ∈ rg (nn s), MM s j i * bv s i a b) ^ 2 * V x y
  rw [← bsum_eq F hs h k hx hy]
  --> ⊢ … ≤ ω (pc s a b - Hc s a b) * bsum s (MM s j) x y ^ 2 * V x y
  obtain ⟨u,v⟩ := h1 x hx y hy
  --> u : 0 < (fun x y => x ^ 2 - y ^ 2) x y;  v : 1 ≤ (fun x y => x ^ 2 - y ^ 2) x y * V x y
  beta_reduce at u v
  --> u : 0 < x ^ 2 - y ^ 2;  v : 1 ≤ (x ^ 2 - y ^ 2) * V x y
  have W := W (MM s j) x y ⟨by linarith [hy.1], by linarith [hy.2]⟩
  --> W : (x ^ 2 - y ^ 2) * (I (x ^ 2 - y ^ 2) * bsum s (MM s j) x y) = bsum s (MM s j) x y
  generalize I (x^2-y^2)*bsum s (MM s j) x y = n at *
  --> n : ℝ;  W : (x ^ 2 - y ^ 2) * n = bsum s (MM s j) x y
  --> ⊢ ω (x + y) * ((x ^ 2 - y ^ 2) * n ^ 2) ≤ ω (pc s a b - Hc s a b) * bsum s (MM s j) x y ^ 2 * V x y
  rw [← W,mul_assoc]
  --> ⊢ ω (x + y) * ((x ^ 2 - y ^ 2) * n ^ 2) ≤ ω (pc s a b - Hc s a b) * (((x ^ 2 - y ^ 2) * n) ^ 2 * V x y)
  refine mul_le_mul (anti (by unfold pc Hc xc hh; linarith [hx.1,hy.1])) ?_ (by positivity) (pos _)
  --> ⊢ (x ^ 2 - y ^ 2) * n ^ 2 ≤ ((x ^ 2 - y ^ 2) * n) ^ 2 * V x y
  linear_combination ((x^2-y^2)*n^2)*v
end
def cas (n : ℤ) (t : ℝ) := cos (n*t)+sin (n*t)
@[fun_prop] lemma cas_c (n) : Continuous (cas n) := by unfold cas; fun_prop
def co (n : ℤ) (f : ℝ → ℝ) := It (-π) π fun t => cas n t*f t
lemma ppi : -π < π := by linarith [pi_pos]
lemma cas_sq (n) : It (-π) π (fun t => cas n t^2) = 2*π := by
  have e : It (-π) π (fun t => cas n (-t)^2) = It (-π) π (fun t => cas n t^2) := by
    simp only [It_iv ppi.le]; /-> ⊢ ∫ (t : ℝ) in -π..π, cas n (-t) ^ 2 = ∫ (t : ℝ) in -π..π, cas n t ^ 2 -/ simpa using intervalIntegral.integral_comp_neg (a:=-π) (b:=π) (fun t => cas n t^2)
  have : It (-π) π (fun t => cas n (-t)^2+cas n t^2) = It (-π) π fun _ => 2 := It_eq fun t _ => by simp [cas]; /-> t : ℝ;  x✝ : t ∈ Ioo (-π) π  ⊢ (cos (↑n * t) + -sin (↑n * t)) ^ 2 + (cos (↑n * t) + sin (↑n * t)) ^ 2 = 2 -/ linarith [sin_sq_add_cos_sq (n*t)]
  --> this : (It (-π) π fun t => cas n (-t) ^ 2 + cas n t ^ 2) = It (-π) π fun x => 2
  lin at this; rw [It_const ppi.le] at this; /-> this : ((It (-π) π fun x => cas n (-x) ^ 2) + It (-π) π fun x => cas n x ^ 2) = (π - -π) * 2 -/ linarith
lemma parseval {f : ℝ → ℝ} (c : Continuous f) : HasSum (fun n => co n f^2) (2*π*It (-π) π fun t => f t^2) := by
  have cc : Continuous fun t => (f t:ℂ) := by fun_prop
  have H := (hasSum_sq_fourierCoeffOn ppi ((memLp_two_iff_integrable_sq_norm cc.aestronglyMeasurable).2 (Continuous.integrableOn_Ioc (by fun_prop)))).mul_left (8*π^2)
  --> H : HasSum (fun i => 8 * π ^ 2 * ‖fourierCoeffOn ppi (fun t => ↑(f t)) i‖ ^ 2) (8 * π ^ 2 * (π - -π)⁻¹ • ∫ (x : ℝ) in -π..π, ‖↑(f x)‖ ^ 2)
  have e (n : ℤ) : 8*π^2*‖fourierCoeffOn ppi (fun t => (f t:ℂ)) n‖^2 = co n f^2+co (-n) f^2 := by
    have : ∫ t in -π..π, fourier (-n) (t : AddCircle (π- -π)) • (f t:ℂ) = (∫ t in -π..π, cos (n*t)*f t : ℝ)+(∫ t in -π..π, -(sin (n*t)*f t) : ℝ)*Complex.I := by
      rw [← intervalIntegral.integral_ofReal,← intervalIntegral.integral_ofReal,← intervalIntegral.integral_mul_const,← intervalIntegral.integral_add (Continuous.intervalIntegrable (by fun_prop) _ _) (Continuous.intervalIntegrable (by fun_prop) _ _)]
      --> ⊢ … = ∫ (x : ℝ) in -π..π, ↑(cos (↑n * x) * f x) + ↑(-(sin (↑n * x) * f x)) * Complex.I
      congr 1; ext t; rw [fourier_coe_apply]
      --> t : ℝ
      --> ⊢ Complex.exp (2 * ↑π * Complex.I * ↑(-n) * ↑t / ↑(π - -π)) • ↑(f t) = ↑(cos (↑n * t) * f t) + ↑(-(sin (↑n * t) * f t)) * Complex.I
      rw [show 2*π*Complex.I*(-n:ℤ)*t/(π- -π:ℝ) = -(n*t)*Complex.I by push_cast; rw [sub_neg_eq_add,← two_mul]; field_simp, Complex.exp_mul_I]; simp; /-> ⊢ (Complex.cos (↑n * ↑t) + -(Complex.sin (↑n * ↑t) * Complex.I)) * ↑(f t) = Complex.cos (↑n * ↑t) * ↑(f t) + -(Complex.sin (↑n * ↑t) * ↑(f t) * Complex.I) -/ ring
    rw [fourierCoeffOn_eq_integral,this,norm_smul,mul_pow,Complex.sq_norm,Complex.normSq_add_mul_I,intervalIntegral.integral_neg,norm_eq_abs,sq_abs]
    --> ⊢ 8 * π ^ 2 * ((1 / (π - -π)) ^ 2 * ((∫ (t : ℝ) in -π..π, cos (↑n * t) * f t) ^ 2 + (-∫ (x : ℝ) in -π..π, sin (↑n * x) * f x) ^ 2)) = co n f ^ 2 + co (-n) f ^ 2
    simp only [← It_iv ppi.le,co,cas,Int.cast_neg,neg_mul,cos_neg,sin_neg,← sub_eq_add_neg,add_mul,sub_mul,sub_neg_eq_add]; lin; field_simp; /-> ⊢ 8 * ((It (-π) π fun t => cos (↑n * t) * f t) ^ 2 + (It (-π) π fun x => sin (↑n * x) * f x) ^ 2) = (1 + 1) ^ 2 * (((It (-π) π fun t => cos (↑n * t) * f t) + It (-π) π fun x => sin (↑n * x) * f x) ^ 2 + ((It (-π) π fun t => cos (↑n * t) * f t) - It (-π) π fun x => sin (↑n * x) * f x) ^ 2) -/ ring
  simp only [e] at H
  --> H : HasSum (fun i => co i f ^ 2 + co (-i) f ^ 2) (8 * π ^ 2 * (π - -π)⁻¹ • ∫ (x : ℝ) in -π..π, ‖↑(f x)‖ ^ 2)
  obtain ⟨a,h⟩ : Summable fun n => co n f^2 := H.summable.of_nonneg_of_le (fun _ => sq_nonneg _) fun _ => le_add_of_nonneg_right (sq_nonneg _)
  have := H.unique (h.add ((Equiv.neg ℤ).hasSum_iff.2 h))
  --> this : 8 * π ^ 2 * (π - -π)⁻¹ • ∫ (x : ℝ) in -π..π, ‖↑(f x)‖ ^ 2 = a + a
  simp [← It_iv ppi.le] at this; field_simp at this
  --> this : (8 * π * It (-π) π fun x => f x ^ 2) = (1 + 1) ^ 2 * a
  convert h; /-> ⊢ (2 * π * It (-π) π fun t => f t ^ 2) = a -/ linarith
lemma co_d {f g : ℝ → ℝ} (d : ∀ t, HasDerivAt f (g t) t) (c : Continuous g) (e : f (-π) = f π) (n : ℤ) : n*co n f = co (-n) g := by
  have cf : Continuous f := continuous_iff_continuousAt.2 fun x => (d x).continuousAt
  have := intervalIntegral.integral_eq_sub_of_hasDerivAt (a:=-π) (b:=π) (f:=fun t => cas (-n) t*f t) (f':=fun t => cas (-n) t*g t-n*(cas n t*f t)) (fun t _ => by
    --> t : ℝ;  x✝ : t ∈ uIcc (-π) π
    --> ⊢ HasDerivAt (fun t => cas (-n) t * f t) (cas (-n) t * g t - ↑n * (cas n t * f t)) t
    have a := (hasDerivAt_id' t).const_mul ((-n:ℤ):ℝ)
    --> a : HasDerivAt (fun y => ↑(-n) * y) (↑(-n) * 1) t
    exact ((a.cos.add a.sin).mul (d t)).congr_deriv (by simp [cas]; ring)) (Continuous.intervalIntegrable (by fun_prop) _ _)
  --> this : ∫ (y : ℝ) in -π..π, cas (-n) y * g y - ↑n * (cas n y * f y) = cas (-n) π * f π - cas (-n) (-π) * f (-π)
  rw [← It_iv ppi.le,e,show cas (-n) (-π) = cas (-n) π by simp [cas]] at this; lin at this; unfold co; /-> this : ((It (-π) π fun x => cas (-n) x * g x) - ↑n * It (-π) π fun x => cas n x * f x) = cas (-n) π * f π - cas (-n) π * f π  ⊢ (↑n * It (-π) π fun t => cas n t * f t) = It (-π) π fun t => cas (-n) t * g t -/ linarith
lemma It2 {a b c d} {f : ℝ×ℝ → ℝ} (n : Nice f) : ∫ z in Ioo a b ×ˢ Ioo c d, f z = It a b fun x => It c d fun y => f (x,y) :=
  setIntegral_prod _ (n.on (measurableSet_Ioo.prod measurableSet_Ioo) ((Metric.isBounded_Ioo _ _).prod (Metric.isBounded_Ioo _ _)))
lemma pars2 (a b c d) (f : ℝ → ℝ → ℝ → ℝ) (U : ℝ → ℝ → ℝ) (cf : Continuous fun z : ℝ×ℝ×ℝ => f z.1 z.2.1 z.2.2) (nU : Nice fun z : ℝ×ℝ => U z.1 z.2 := by fun_prop) :
    HasSum (fun n => It a b fun x => It c d fun y => U x y*co n (f x y)^2) (2*π*It a b fun x => It c d fun y => It (-π) π fun t => U x y*f x y t^2) := by
  have P (z : ℝ×ℝ) := parseval (f:=f z.1 z.2) (by fun_prop)
  --> P : ∀ (z : ℝ × ℝ), HasSum (fun n => co n (f z.1 z.2) ^ 2) (2 * π * It (-π) π fun t => f z.1 z.2 t ^ 2)
  have N (n) : Nice fun z : ℝ×ℝ => U z.1 z.2*co n (f z.1 z.2)^2 := by unfold co; /-> ⊢ Nice fun z => U z.1 z.2 * (It (-π) π fun t => cas n t * f z.1 z.2 t) ^ 2 -/ fun_prop
  have := hasSum_integral_of_dominated_convergence (μ:=volume.restrict (Ioo a b ×ˢ Ioo c d)) (fun n (z : ℝ×ℝ) => |U z.1 z.2| *co n (f z.1 z.2)^2) (fun n => (N n).m.aestronglyMeasurable)
    (fun n => .of_forall fun z => by simp) (.of_forall fun z => ((P z).mul_left _).summable) (by
      --> ⊢ Integrable (fun a => ∑' (n : ℤ), |U a.1 a.2| * co n (f a.1 a.2) ^ 2) (volume.restrict (Ioo a b ×ˢ Ioo c d))
      simp only [tsum_mul_left,(P _).tsum_eq]
      --> ⊢ Integrable (fun a => |U a.1 a.2| * (2 * π * It (-π) π fun t => f a.1 a.2 t ^ 2)) …
      exact Nice.on ((continuous_abs.nice.comp nU).mul (by fun_prop)) (measurableSet_Ioo.prod measurableSet_Ioo) ((Metric.isBounded_Ioo _ _).prod (Metric.isBounded_Ioo _ _))) (.of_forall fun z => (P z).mul_left _)
  --> this : HasSum (fun n => ∫ (a : ℝ × ℝ) in Ioo a b ×ˢ Ioo c d, U a.1 a.2 * co n (f a.1 a.2) ^ 2) (∫ (a : ℝ × ℝ) in Ioo a b ×ˢ Ioo c d, U a.1 a.2 * (2 * π * It (-π) π fun t => f a.1 a.2 t ^ 2))
  rw [It2 (by fun_prop)] at this
  --> this : HasSum … (It a b fun x => It c d fun y => U (x, y).1 (x, y).2 * (2 * π * It (-π) π fun t => f (x, y).1 (x, y).2 t ^ 2))
  simpa only [It2 (N _),mul_left_comm _ (2*π),It_mul] using this
abbrev R3 := ℝ×ℝ×ℝ
def e3 : (Fin 3 → ℝ) ≃ᵐ R3 := (MeasurableEquiv.piFinSuccAbove (fun _ => ℝ) 0).trans ((MeasurableEquiv.refl ℝ).prodCongr MeasurableEquiv.finTwoArrow)
lemma e3m : MeasurePreserving e3 := ((MeasurePreserving.id volume).prod (volume_preserving_finTwoArrow ℝ)).comp (volume_preserving_piFinSuccAbove (fun _ : Fin 3 => ℝ) 0)
lemma e3a (v) : e3 v = (v 0,v 1,v 2) := rfl
def P0 (l x y t : ℝ) : Fin 3 → ℝ := ![l*(x*y), l*(√(aw 1 x)*√(aw 0 y)*cos t), l*(√(aw 1 x)*√(aw 0 y)*sin t)]
def D1 (l x y t : ℝ) : Fin 3 → ℝ := ![l*(√(aw 1 x)*y), l*(x*√(aw 0 y)*cos t), l*(x*√(aw 0 y)*sin t)]
def D2 (l x y t : ℝ) : Fin 3 → ℝ := ![l*(x*√(aw 0 y)), -l*(√(aw 1 x)*y*cos t), -l*(√(aw 1 x)*y*sin t)]
def D3 (l t : ℝ) : Fin 3 → ℝ := ![0, -l*sin t, l*cos t]
lemma s1p {x : ℝ} (h : 1 < x) : 0 < √(aw 1 x) ∧ √(aw 1 x)^2 = x^2-1 ∧ HasDerivAt (fun x => √(aw 1 x)) (x/√(aw 1 x)) x := by
  have : 0 < x^2-1 := by nlinarith
  exact ⟨sqrt_pos.2 this, sq_sqrt this.le, (((hasDerivAt_pow 2 x).sub_const 1).sqrt this.ne').congr_deriv (by simp [aw]; /-> ⊢ 2 * x / (2 * √(x ^ 2 - 1)) = x / √(x ^ 2 - 1) -/ ring)⟩
lemma s2p {x : ℝ} (h : x ∈ Ioo (-1) 1) : 0 < √(aw 0 x) ∧ √(aw 0 x)^2 = 1-x^2 ∧ HasDerivAt (fun x => √(aw 0 x)) (-x/√(aw 0 x)) x := by
  have : 0 < 1-x^2 := by nlinarith [h.1,h.2]
  exact ⟨sqrt_pos.2 this, sq_sqrt this.le, (((hasDerivAt_pow 2 x).const_sub 1).sqrt this.ne').congr_deriv (by simp [aw]; /-> ⊢ -(2 * x) / (2 * √(1 - x ^ 2)) = -x / √(1 - x ^ 2) -/ ring)⟩
lemma dP1 (l y t) {x} (h : 1 < x) : HasDerivAt (fun x => P0 l x y t) ((√(aw 1 x))⁻¹ • D1 l x y t) x := by
  obtain ⟨p,_,d⟩ := s1p h
  --> p : 0 < √(aw 1 x);  left✝ : √(aw 1 x) ^ 2 = x ^ 2 - 1
  --> d : HasDerivAt (fun x => √(aw 1 x)) (x / √(aw 1 x)) x
  refine hasDerivAt_pi.2 fun i => ?_
  --> i : Fin 3  ⊢ HasDerivAt (fun x => P0 l x y t i) (((√(aw 1 x))⁻¹ • D1 l x y t) i) x
  fin_cases i
  --> ⊢ HasDerivAt (fun x => P0 l x y t ((fun i => i) ⟨0, ⋯⟩)) (((√(aw 1 x))⁻¹ • D1 l x y t) ((fun i => i) ⟨0, ⋯⟩)) x
  · exact (((hasDerivAt_id' x).mul_const y).const_mul l).congr_deriv (by simp [D1]; /-> ⊢ l * y = (√(aw 1 x))⁻¹ * (l * (√(aw 1 x) * y)) -/ field_simp)
  --> ⊢ HasDerivAt (fun x => P0 l x y t ((fun i => i) ⟨1, ⋯⟩)) (((√(aw 1 x))⁻¹ • D1 l x y t) ((fun i => i) ⟨1, ⋯⟩)) x
  all_goals exact (((d.mul_const _).mul_const _).const_mul l).congr_deriv (by simp [D1]; ring)
lemma dP2 (l x t) {y} (h : y ∈ Ioo (-1) 1) : HasDerivAt (fun y => P0 l x y t) ((√(aw 0 y))⁻¹ • D2 l x y t) y := by
  obtain ⟨p,_,d⟩ := s2p h
  --> p : 0 < √(aw 0 y);  left✝ : √(aw 0 y) ^ 2 = 1 - y ^ 2
  --> d : HasDerivAt (fun x => √(aw 0 x)) (-y / √(aw 0 y)) y
  refine hasDerivAt_pi.2 fun i => ?_
  --> i : Fin 3  ⊢ HasDerivAt (fun x_1 => P0 l x x_1 t i) (((√(aw 0 y))⁻¹ • D2 l x y t) i) y
  fin_cases i
  --> ⊢ HasDerivAt (fun x_1 => P0 l x x_1 t ((fun i => i) ⟨0, ⋯⟩)) (((√(aw 0 y))⁻¹ • D2 l x y t) ((fun i => i) ⟨0, ⋯⟩)) y
  · exact (((hasDerivAt_id' y).const_mul x).const_mul l).congr_deriv (by simp [D2]; /-> ⊢ l * x = (√(aw 0 y))⁻¹ * (l * (x * √(aw 0 y))) -/ field_simp)
  --> ⊢ HasDerivAt (fun x_1 => P0 l x x_1 t ((fun i => i) ⟨1, ⋯⟩)) (((√(aw 0 y))⁻¹ • D2 l x y t) ((fun i => i) ⟨1, ⋯⟩)) y
  all_goals exact (((d.const_mul _).mul_const _).const_mul l).congr_deriv (by simp [D2]; ring)
lemma dP3 (l x y t) : HasDerivAt (fun t => P0 l x y t) ((√(aw 1 x)*√(aw 0 y)) • D3 l t) t := by
  refine hasDerivAt_pi.2 fun i => ?_
  --> i : Fin 3  ⊢ HasDerivAt (fun x_1 => P0 l x y x_1 i) (((√(aw 1 x) * √(aw 0 y)) • D3 l t) i) t
  fin_cases i
  --> ⊢ HasDerivAt (fun x_1 => P0 l x y x_1 ((fun i => i) ⟨0, ⋯⟩)) (((√(aw 1 x) * √(aw 0 y)) • D3 l t) ((fun i => i) ⟨0, ⋯⟩)) t
  · exact (hasDerivAt_const t (l*(x*y))).congr_deriv (by simp [D3])
  --> ⊢ HasDerivAt (fun x_1 => P0 l x y x_1 ((fun i => i) ⟨1, ⋯⟩)) (((√(aw 1 x) * √(aw 0 y)) • D3 l t) ((fun i => i) ⟨1, ⋯⟩)) t
  · exact (((hasDerivAt_cos t).const_mul _).const_mul l).congr_deriv (by simp [D3]; /-> ⊢ l * (√(aw 1 x) * √(aw 0 y) * sin t) = √(aw 1 x) * √(aw 0 y) * (l * sin t) -/ ring)
  --> ⊢ HasDerivAt (fun x_1 => P0 l x y x_1 ((fun i => i) ⟨2, ⋯⟩)) (((√(aw 1 x) * √(aw 0 y)) • D3 l t) ((fun i => i) ⟨2, ⋯⟩)) t
  · exact (((hasDerivAt_sin t).const_mul _).const_mul l).congr_deriv (by simp [D3]; /-> ⊢ l * (√(aw 1 x) * √(aw 0 y) * cos t) = √(aw 1 x) * √(aw 0 y) * (l * cos t) -/ ring)
def PV (l : ℝ) (v : Fin 3 → ℝ) := P0 l (v 0) (v 1) (v 2)
lemma jac (l) {v : Fin 3 → ℝ} (h : 1 < v 0) (k : v 1 ∈ Ioo (-1) 1) : DifferentiableAt ℝ (PV l) v ∧ (fderiv ℝ (PV l) v).det = -(l^3*(v 0^2-v 1^2)) := by
  obtain ⟨p1,q1,d1⟩ := s1p h
  --> p1 : 0 < √(aw 1 (v 0));  q1 : √(aw 1 (v 0)) ^ 2 = v 0 ^ 2 - 1
  --> d1 : HasDerivAt (fun x => √(aw 1 x)) (v 0 / √(aw 1 (v 0))) (v 0)
  obtain ⟨p2,q2,d2⟩ := s2p k
  --> p2 : 0 < √(aw 0 (v 1));  q2 : √(aw 0 (v 1)) ^ 2 = 1 - v 1 ^ 2
  --> d2 : HasDerivAt (fun x => √(aw 0 x)) (-v 1 / √(aw 0 (v 1))) (v 1)
  have D : DifferentiableAt ℝ (PV l) v := by
    have a := d1.differentiableAt.comp v (differentiableAt_apply (𝕜:=ℝ) 0 v)
    --> a : DifferentiableAt ℝ ((fun x => √(aw 1 x)) ∘ fun f => f 0) v
    have b := d2.differentiableAt.comp v (differentiableAt_apply (𝕜:=ℝ) 1 v)
    --> b : DifferentiableAt ℝ ((fun x => √(aw 0 x)) ∘ fun f => f 1) v
    refine differentiableAt_pi.2 fun i => ?_
    --> i : Fin 3  ⊢ DifferentiableAt ℝ (fun x => PV l x i) v
    fin_cases i
    --> ⊢ DifferentiableAt ℝ (fun x => PV l x ((fun i => i) ⟨0, ⋯⟩)) v
    · simp [PV,P0]; /-> ⊢ DifferentiableAt ℝ (fun x => l * (x 0 * x 1)) v -/ fun_prop
    --> ⊢ DifferentiableAt ℝ (fun x => PV l x ((fun i => i) ⟨1, ⋯⟩)) v
    all_goals exact ((a.mul b).mul (by fun_prop)).const_mul l
  have E (i) := D.hasFDerivAt.comp_hasDerivAt_of_eq (v i) (hasDerivAt_update v i (v i)) (by simp)
  --> E : ∀ (i : Fin 3), HasDerivAt (PV l ∘ Function.update v i) ((fderiv ℝ (PV l) v) (Pi.single i 1)) (v i)
  have e0 := (E 0).unique (dP1 l (v 1) (v 2) h)
  --> e0 : (fderiv ℝ (PV l) v) (Pi.single 0 1) = (√(aw 1 (v 0)))⁻¹ • D1 l (v 0) (v 1) (v 2)
  have e1 := (E 1).unique (dP2 l (v 0) (v 2) k)
  --> e1 : (fderiv ℝ (PV l) v) (Pi.single 1 1) = (√(aw 0 (v 1)))⁻¹ • D2 l (v 0) (v 1) (v 2)
  have e2 := (E 2).unique (dP3 l (v 0) (v 1) (v 2))
  --> e2 : (fderiv ℝ (PV l) v) (Pi.single 2 1) = (√(aw 1 (v 0)) * √(aw 0 (v 1))) • D3 l (v 2)
  refine ⟨D,?_⟩
  --> ⊢ (fderiv ℝ (PV l) v).det = -(l ^ 3 * (v 0 ^ 2 - v 1 ^ 2))
  rw [ContinuousLinearMap.det, ← LinearMap.det_toMatrix', Matrix.det_fin_three]
  simp only [LinearMap.toMatrix'_apply, ContinuousLinearMap.coe_coe, e0,e1,e2]
  simp [D1,D2,D3]; field_simp; simp only [q1,q2,sin_sq]; /-> ⊢ l ^ 3 * ((v 0 ^ 2 - 1) * v 1 ^ 2 * (-cos (v 2) ^ 2 - (1 - cos (v 2) ^ 2)) - (1 - v 1 ^ 2) * cos (v 2) ^ 2 * v 0 ^ 2 + -((1 - v 1 ^ 2) * (1 - cos (v 2) ^ 2) * v 0 ^ 2)) = -(l ^ 3 * (v 0 ^ 2 - v 1 ^ 2)) -/ ring
def rr (l : ℝ) (v : Fin 3 → ℝ) := √((v 0+l)^2+v 1^2+v 2^2)
lemma rrP {l x y} (t) (hl : 0 < l) (h : 1 < x) (k : y ∈ Ioo (-1) 1) : rr l (P0 l x y t) = l*(x+y) ∧ rr (-l) (P0 l x y t) = l*(x-y) := by
  constructor <;> rw [rr, sqrt_eq_iff_eq_sq (by positivity) (by nlinarith [k.1,k.2])] <;> simp [P0,mul_pow,(s1p h).2.1,(s2p k).2.1,sin_sq] <;> ring
def box (X : ℝ) : Set R3 := Ioo 1 X ×ˢ Ioo (-1) 1 ×ˢ Ioo (-π) π
lemma Pinj {l X} (hl : 0 < l) : InjOn (fun z : R3 => P0 l z.1 z.2.1 z.2.2) (box X) := by
  rintro ⟨x,y,t⟩ ⟨h1,h2,h3⟩ ⟨x',y',t'⟩ ⟨k1,k2,k3⟩ e
  --> x y t : ℝ;  h1 : (x, y, t).1 ∈ Ioo 1 X;  h2 : (x, y, t).2.1 ∈ Ioo (-1) 1
  --> h3 : (x, y, t).2.2 ∈ Ioo (-π) π;  x' y' t' : ℝ;  k1 : (x', y', t').1 ∈ Ioo 1 X
  --> k2 : (x', y', t').2.1 ∈ Ioo (-1) 1;  k3 : (x', y', t').2.2 ∈ Ioo (-π) π
  --> e : (fun z => P0 l z.1 z.2.1 z.2.2) (x, y, t) = (fun z => P0 l z.1 z.2.1 z.2.2) (x', y', t')
  --> ⊢ (x, y, t) = (x', y', t')
  dsimp only at *
  --> h1 : x ∈ Ioo 1 X;  h2 : y ∈ Ioo (-1) 1;  h3 : t ∈ Ioo (-π) π;  k1 : x' ∈ Ioo 1 X
  --> k2 : y' ∈ Ioo (-1) 1;  k3 : t' ∈ Ioo (-π) π;  e : P0 l x y t = P0 l x' y' t'
  have a := rrP t hl h1.1 h2
  --> a : rr l (P0 l x y t) = l * (x + y) ∧ rr (-l) (P0 l x y t) = l * (x - y)
  have b := rrP t' hl k1.1 k2
  --> b : rr l (P0 l x' y' t') = l * (x' + y') ∧ rr (-l) (P0 l x' y' t') = l * (x' - y')
  rw [e] at a
  --> a : rr l (P0 l x' y' t') = l * (x + y) ∧ rr (-l) (P0 l x' y' t') = l * (x - y)
  obtain rfl : x = x' := mul_left_cancel₀ hl.ne' (by linarith [a.1,a.2,b.1,b.2])
  --> ⊢ (x, y, t) = (x, y', t')
  obtain rfl : y = y' := mul_left_cancel₀ hl.ne' (by linarith [a.1,a.2,b.1,b.2])
  --> ⊢ (x, y, t) = (x, y, t')
  simp [P0,hl.ne',(s1p h1.1).1.ne',(s2p h2).1.ne'] at e
  --> e : cos t = cos t' ∧ sin t = sin t'
  have := polarCoord.symm.injOn (x₁:=(1,t)) (x₂:=(1,t')) ⟨by simp,h3⟩ ⟨by simp,k3⟩ (by simp [e])
  --> this : (1, t) = (1, t')
  simpa using this
lemma Psurj {l} (hl : 0 < l) {v : Fin 3 → ℝ} (h : v 2 ≠ 0) : ∃ x y t, 1 < x ∧ y ∈ Ioo (-1) 1 ∧ t ∈ Ioo (-π) π ∧ P0 l x y t = v := by
  have p : 0 < v 1^2+v 2^2 := by positivity
  have q (l) : rr l v^2 = (v 0+l)^2+v 1^2+v 2^2 := sq_sqrt (by positivity)
  have b (l) := abs_lt_of_sq_lt_sq' (show (v 0+l)^2 < rr l v^2 by linarith [q l]) (sqrt_nonneg _)
  --> b : ∀ (l : ℝ), -rr l v < v 0 + l ∧ v 0 + l < rr l v
  obtain ⟨x,y,e1,e2⟩ : ∃ x y, rr l v = l*(x+y) ∧ rr (-l) v = l*(x-y) := ⟨(rr l v+rr (-l) v)/2/l,(rr l v-rr (-l) v)/2/l, by field_simp; ring, by field_simp; /-> ⊢ rr (-l) v * 2 = rr l v + rr (-l) v - (rr l v - rr (-l) v) -/ ring⟩
  have x1 : 1 < x := lt_of_mul_lt_mul_left (by linarith [(b l).2,(b (-l)).1]) hl.le
  have q1 := q l; have q2 := q (-l); rw [e1] at q1; rw [e2] at q2
  --> q1 : (l * (x + y)) ^ 2 = (v 0 + l) ^ 2 + v 1 ^ 2 + v 2 ^ 2
  --> q2 : (l * (x - y)) ^ 2 = (v 0 + -l) ^ 2 + v 1 ^ 2 + v 2 ^ 2
  have v0 : v 0 = l*(x*y) := mul_left_cancel₀ hl.ne' (by linarith)
  have R : v 1^2+v 2^2 = l^2*(x^2-1)*(1-y^2) := by rw [v0] at q1; /-> q1 : (l * (x + y)) ^ 2 = (l * (x * y) + l) ^ 2 + v 1 ^ 2 + v 2 ^ 2 -/ linarith
  have y1 : y ∈ Ioo (-1) 1 := abs_lt_of_sq_lt_sq' (by linarith [pos_of_mul_pos_right (R ▸ p) (by rw [← (s1p x1).2.1]; positivity)]) zero_le_one
  have S : (v 1,v 2) ∈ polarCoord.source := .inr h
  have I := polarCoord.left_inv S
  --> I : ↑polarCoord.symm (↑polarCoord (v 1, v 2)) = (v 1, v 2)
  have r : (polarCoord (v 1,v 2)).1 = l*(√(aw 1 x)*√(aw 0 y)) := (sqrt_eq_iff_eq_sq p.le (by positivity)).2 (by simp only [R,mul_pow,(s1p x1).2.1,(s2p y1).2.1]; /-> ⊢ l ^ 2 * (x ^ 2 - 1) * (1 - y ^ 2) = l ^ 2 * ((x ^ 2 - 1) * (1 - y ^ 2)) -/ ring)
  refine ⟨x,y,_,x1,y1,(polarCoord.map_source S).2,?_⟩
  --> ⊢ P0 l x y (↑polarCoord (v 1, v 2)).2 = v
  rw [polarCoord_symm_apply,r,Prod.mk.injEq,mul_assoc l,mul_assoc l] at I
  --> I : l * (√(aw 1 x) * √(aw 0 y) * cos (↑polarCoord (v 1, v 2)).2) = v 1 ∧ l * (√(aw 1 x) * √(aw 0 y) * sin (↑polarCoord (v 1, v 2)).2) = v 2
  rw [P0,I.1,I.2,← v0]; ext i; /-> i : Fin (Nat.succ 2)  ⊢ ![v 0, v 1, v 2] i = v i -/ fin_cases i <;> rfl
lemma cov0 {l} (X) (hl : 0 < l) : ∃ S, MeasurableSet S ∧ (∀ᵐ v, v ∉ S → l*(X-1) ≤ rr l v ∧ l*(X-1) ≤ rr (-l) v) ∧
    ∀ (g : (Fin 3 → ℝ) → ℝ) (u : ℝ → ℝ → ℝ → ℝ), (Nice fun z : R3 => u z.1 z.2.1 z.2.2) → (∀ x ∈ Ioo 1 X, ∀ y ∈ Ioo (-1) 1, ∀ t ∈ Ioo (-π) π, (x^2-y^2)*g (P0 l x y t) = u x y t) →
    IntegrableOn g S ∧ ∫ v in S, g v = l^3*It 1 X fun x => It (-1) 1 fun y => It (-π) π fun t => u x y t := by
  have mb : MeasurableSet (box X) := measurableSet_Ioo.prod (measurableSet_Ioo.prod measurableSet_Ioo)
  have m := e3.measurable mb
  --> m : MeasurableSet (⇑e3 ⁻¹' box X)
  have D : ∀ v ∈ e3 ⁻¹' box X, HasFDerivWithinAt (PV l) (fderiv ℝ (PV l) v) (e3 ⁻¹' box X) v := fun v h => (jac l (v:=v) h.1.1 h.2.1).1.hasFDerivAt.hasFDerivWithinAt
  have I : InjOn (PV l) (e3 ⁻¹' box X) := fun a h b k e => e3.injective (Pinj hl h k e)
  refine ⟨_,measurable_image_of_fderivWithin m D I,?_,fun g u n e => ?_⟩
  --> ⊢ ∀ᵐ (v : Fin 3 → ℝ), v ∉ PV l '' ⇑e3 ⁻¹' box X → l * (X - 1) ≤ rr l v ∧ l * (X - 1) ≤ rr (-l) v
  · filter_upwards [Measure.ae_eval_ne (fun _ : Fin 3 => (volume : Measure ℝ)) 2 0] with v h k
    --> v : Fin 3 → ℝ;  h : v 2 ≠ 0;  k : v ∉ PV l '' ⇑e3 ⁻¹' box X
    obtain ⟨x,y,t,a,b,c,rfl⟩ := Psurj hl h
    --> x y t : ℝ;  a : 1 < x;  b : y ∈ Ioo (-1) 1;  c : t ∈ Ioo (-π) π;  h : P0 l x y t 2 ≠ 0
    --> k : P0 l x y t ∉ PV l '' ⇑e3 ⁻¹' box X
    --> ⊢ l * (X - 1) ≤ rr l (P0 l x y t) ∧ l * (X - 1) ≤ rr (-l) (P0 l x y t)
    have : X ≤ x := not_lt.1 fun j => k ⟨![x,y,t],⟨⟨a,j⟩,b,c⟩,rfl⟩
    rw [(rrP t hl a b).1,(rrP t hl a b).2]; /-> ⊢ l * (X - 1) ≤ l * (x + y) ∧ l * (X - 1) ≤ l * (x - y) -/ constructor <;> gcongr l*?_ <;> linarith [b.1,b.2]
  --> g : (Fin 3 → ℝ) → ℝ;  u : ℝ → ℝ → ℝ → ℝ;  n : Nice fun z => u z.1 z.2.1 z.2.2
  --> e : ∀ x ∈ Ioo 1 X, ∀ y ∈ Ioo (-1) 1, ∀ t ∈ Ioo (-π) π, (x ^ 2 - y ^ 2) * g (P0 l x y t) = u x y t
  --> ⊢ IntegrableOn g (PV l '' ⇑e3 ⁻¹' box X) volume ∧ ∫ (v : Fin 3 → ℝ) in PV l '' ⇑e3 ⁻¹' box X, g v = …
  have E : EqOn (fun v => |(fderiv ℝ (PV l) v).det| • g (PV l v)) (fun v => l^3*u (e3 v).1 (e3 v).2.1 (e3 v).2.2) (e3 ⁻¹' box X) := fun v h => by
    --> v : Fin 3 → ℝ;  h : v ∈ ⇑e3 ⁻¹' box X
    --> ⊢ (fun v => |(fderiv ℝ (PV l) v).det| • g (PV l v)) v = (fun v => l ^ 3 * u (e3 v).1 (e3 v).2.1 (e3 v).2.2) v
    obtain ⟨a,b,c⟩ : v 0 ∈ Ioo 1 X ∧ v 1 ∈ Ioo (-1) 1 ∧ v 2 ∈ Ioo (-π) π := h
    have : 0 < v 0^2-v 1^2 := by nlinarith [a.1,b.1,b.2]
    simp only [e3a]; rw [(jac l a.1 b).2,abs_neg,abs_of_pos (by positivity),← e _ a _ b _ c]; /-> ⊢ (l ^ 3 * (v 0 ^ 2 - v 1 ^ 2)) • g (PV l v) = l ^ 3 * ((v 0 ^ 2 - v 1 ^ 2) * g (P0 l (v 0) (v 1) (v 2))) -/ exact mul_assoc _ _ _
  have J := n.on (μ:=volume) mb ((Metric.isBounded_Ioo _ _).prod ((Metric.isBounded_Ioo _ _).prod (Metric.isBounded_Ioo _ _)))
  --> J : IntegrableOn (fun z => u z.1 z.2.1 z.2.2) (box X) volume
  rw [integrableOn_image_iff_integrableOn_abs_det_fderiv_smul _ m D I, integral_image_eq_integral_abs_det_fderiv_smul _ m D I, integrableOn_congr_fun E m, setIntegral_congr_fun m E, integral_const_mul]
  --> ⊢ IntegrableOn (fun v => l ^ 3 * u (e3 v).1 (e3 v).2.1 (e3 v).2.2) (⇑e3 ⁻¹' box X) volume ∧ l ^ 3 * ∫ (a : Fin 3 → ℝ) in ⇑e3 ⁻¹' box X, u (e3 a).1 (e3 a).2.1 (e3 a).2.2 ∂volume = …
  refine ⟨((e3m.integrableOn_comp_preimage e3.measurableEmbedding).2 J).const_mul _,?_⟩
  --> ⊢ l ^ 3 * ∫ (a : Fin 3 → ℝ) in ⇑e3 ⁻¹' box X, u (e3 a).1 (e3 a).2.1 (e3 a).2.2 ∂volume = l ^ 3 * It 1 X fun x => It (-1) 1 fun y => It (-π) π fun t => u x y t
  congr 1
  --> ⊢ ∫ (a : Fin 3 → ℝ) in ⇑e3 ⁻¹' box X, u (e3 a).1 (e3 a).2.1 (e3 a).2.2 ∂volume = It 1 X fun x => It (-1) 1 fun y => It (-π) π fun t => u x y t
  refine (e3m.setIntegral_preimage_emb e3.measurableEmbedding (fun z : R3 => u z.1 z.2.1 z.2.2) _).trans ((setIntegral_prod _ J).trans (It_eq fun x _ => It2 (f:=fun z => u x z.1 z.2) (by fun_prop)))
lemma frame {A B : Space} {l : ℝ} (hl : 0 < l) (h : ‖A-B‖ = 2*l) : ∃ (Ψ : (Fin 3 → ℝ) ≃ᵐ Space) (L : (Fin 3 → ℝ) →L[ℝ] Space), MeasurePreserving Ψ ∧ (∀ v, HasFDerivAt Ψ L v) ∧
    (∀ v, ‖Ψ v-A‖ = rr l v) ∧ (∀ v, ‖Ψ v-B‖ = rr (-l) v) ∧ ∀ D : Space →L[ℝ] ℝ, ∃ a b c, ‖D‖^2 = a^2+b^2+c^2 ∧ ∀ v, D (L v) = v 0*a+v 1*b+v 2*c := by
  obtain ⟨b,hb⟩ := Orthonormal.exists_orthonormalBasis_extension_of_card_eq (𝕜:=ℝ) (E:=Space) (ι:=Fin 3) (by simp) (v:=fun _ => (2*l)⁻¹ • (B-A)) (s:={0})
    ⟨fun _ => by change ‖(2*l)⁻¹ • (B-A)‖ = 1; rw [norm_smul,norm_sub_rev,h,norm_of_nonneg (by positivity)]; field_simp, fun i j n => (n (Subsingleton.elim _ _)).elim⟩
  --> b : OrthonormalBasis (Fin 3) ℝ Space;  hb : ∀ i ∈ {0}, b i = (2 * l)⁻¹ • (B - A)
  have b0 : B = A+(2*l) • b 0 := by rw [hb 0 rfl,smul_inv_smul₀ (by positivity)]; /-> ⊢ B = A + (B - A) -/ abel
  let L : (Fin 3 → ℝ) →L[ℝ] Space := (b.repr.symm.toContinuousLinearEquiv : Space →L[ℝ] Space).comp (EuclideanSpace.equiv (Fin 3) ℝ).symm.toContinuousLinearMap
  have hL (v) : L v = v 0 • b 0+v 1 • b 1+v 2 • b 2 := (b.sum_repr_symm (WithLp.toLp 2 v)).symm.trans (Fin.sum_univ_three _)
  have N (l v) : rr l v = ‖L v+l • b 0‖ := by
    rw [show L v+l • b 0 = L ![v 0+l,v 1,v 2] by simp [hL]; /-> ⊢ v 0 • b 0 + v 1 • b 1 + v 2 • b 2 + l • b 0 = (v 0 + l) • b 0 + v 1 • b 1 + v 2 • b 2 -/ module]
    --> ⊢ rr l v = ‖L ![v 0 + l, v 1, v 2]‖
    refine Eq.trans ?_ (b.repr.symm.norm_map _).symm
    --> ⊢ rr l v = ‖↑↑(EuclideanSpace.equiv (Fin 3) ℝ).symm ![v 0 + l, v 1, v 2]‖
    simp [EuclideanSpace.norm_eq,Fin.sum_univ_three,rr]
  refine ⟨((MeasurableEquiv.toLp 2 _).trans b.measurableEquiv.symm).trans (MeasurableEquiv.addRight (A+l • b 0)),L,
    (measurePreserving_add_right volume _).comp (b.measurePreserving_repr_symm.comp (PiLp.volume_preserving_toLp _)), fun v => L.hasFDerivAt.add_const (A+l • b 0), fun v => ?_, fun v => ?_,
    fun D => ⟨D (b 0),D (b 1),D (b 2),by rw [b.norm_dual,Fin.sum_univ_three], by simp [hL]⟩⟩
  --> v : Fin 3 → ℝ
  --> ⊢ ‖(((MeasurableEquiv.toLp 2 ((i : Fin 3) → (fun x => ℝ) i)).trans b.measurableEquiv.symm).trans (MeasurableEquiv.addRight (A + l • b 0))) v - A‖ = rr l v
  all_goals rw [N]; change ‖L v+(A+l • b 0)-_‖ = _; congr 1; try rw [b0]
  --> ⊢ L v + (A + l • b 0) - A = L v + l • b 0
  all_goals module
def Test (f : Space → ℝ) := ContDiff ℝ 1 f ∧ HasCompactSupport f
def Kin (f : Space → ℝ) := ∫ x, ‖fderiv ℝ f x‖^2
lemma Test.k {f} (h : Test f) : Integrable fun x => ‖fderiv ℝ f x‖^2 := by
  have := h.1.continuous_fderiv one_ne_zero
  --> this : Continuous (fderiv ℝ f)
  exact Continuous.integrable_of_hasCompactSupport (by fun_prop) ((h.2.fderiv ℝ).mono fun x h e => h (by simp [e]))
lemma Test.mul {f χ} (h : Test f) (k : ContDiff ℝ 1 χ) : Test fun x => χ x*f x := ⟨k.mul h.1,h.2.mul_left⟩
inductive FR : ℝ → ((Space → ℝ) → ℝ) → Prop
  | zero : FR 0 fun _ => 0
  | one (m : Space → ℝ) : Integrable m → Integrable (fun x => m x^2) → FR (∫ x, m x^2) fun f => (∫ x, m x*f x)^2
  | add {t u Q R} : FR t Q → FR u R → FR (t+u) fun f => Q f+R f
  | mul {t Q} {c : ℝ} : FR t Q → 0 ≤ c → FR (c*t) fun f => c*Q f
  | le {t u Q} : FR t Q → t ≤ u → FR u Q
lemma FR.sum {ι : Type} (s : Finset ι) {t : ι → ℝ} {Q : ι → _} (h : ∀ i, FR (t i) (Q i)) : FR (∑ i ∈ s, t i) fun f => ∑ i ∈ s, Q i f := by
  classical
  induction s using Finset.induction with
  --> ⊢ FR (∑ i ∈ ∅, t i) fun f => ∑ i ∈ ∅, Q i f
  | empty => exact .zero
  --> i : ι;  j : i ∉ s;  k : FR (∑ i ∈ s, t i) fun f => ∑ i ∈ s, Q i f
  --> ⊢ FR (∑ i ∈ insert i s, t i) fun f => ∑ i ∈ insert i s, Q i f
  | insert i s j k => simpa [j] using (h i).add k
def LB (α : ℝ) (W χ : Space → ℝ) (t : ℝ) := ∃ Q, FR t Q ∧ ∀ f, Test f → ∃ g, Integrable g ∧ (∀ᵐ x, W x*(χ x*f x)^2 ≤ g x) ∧ ∫ x, g x ≤ α*Kin (fun x => χ x*f x)+Q f
lemma LB.add {a b V W χ t u} (h : LB a V χ t) (k : LB b W χ u) : LB (a+b) (fun x => V x+W x) χ (t+u) := by
  obtain ⟨Q,q,h⟩ := h; obtain ⟨R,r,k⟩ := k
  --> Q : (Space → ℝ) → ℝ;  q : FR t Q
  --> h : ∀ (f : Space → ℝ), Test f → ∃ g, Integrable g volume ∧ (∀ᵐ (x : Space), V x * (χ x * f x) ^ 2 ≤ g x) ∧ ∫ (x : Space), g x ≤ (a * Kin fun x => χ x * f x) + Q f
  --> R : (Space → ℝ) → ℝ;  r : FR u R
  --> k : ∀ (f : Space → ℝ), Test f → ∃ g, Integrable g volume ∧ (∀ᵐ (x : Space), W x * (χ x * f x) ^ 2 ≤ g x) ∧ ∫ (x : Space), g x ≤ (b * Kin fun x => χ x * f x) + R f
  refine ⟨_,q.add r,fun f T => ?_⟩
  --> f : Space → ℝ;  T : Test f
  --> ⊢ ∃ g, Integrable g volume ∧ (∀ᵐ (x : Space), (fun x => V x + W x) x * (χ x * f x) ^ 2 ≤ g x) ∧ ∫ (x : Space), g x ≤ ((a + b) * Kin fun x => χ x * f x) + (Q f + R f)
  obtain ⟨g,g1,g2,g3⟩ := h f T; obtain ⟨j,j1,j2,j3⟩ := k f T
  --> g : Space → ℝ;  g1 : Integrable g volume;  g2 : ∀ᵐ (x : Space), V x * (χ x * f x) ^ 2 ≤ g x
  --> g3 : ∫ (x : Space), g x ≤ (a * Kin fun x => χ x * f x) + Q f;  j : Space → ℝ
  --> j1 : Integrable j volume;  j2 : ∀ᵐ (x : Space), W x * (χ x * f x) ^ 2 ≤ j x
  --> j3 : ∫ (x : Space), j x ≤ (b * Kin fun x => χ x * f x) + R f
  exact ⟨fun x => g x+j x,g1.add j1,by filter_upwards [g2,j2] with x _ _; linarith,by rw [integral_add g1 j1]; /-> ⊢ ∫ (a : Space), g a ∂volume + ∫ (a : Space), j a ∂volume ≤ ((a + b) * Kin fun x => χ x * f x) + (Q f + R f) -/ linarith⟩
lemma LB.mul {a V χ t} (h : LB a V χ t) (c : ℝ) (k : 0 ≤ c) : LB (c*a) (fun x => c*V x) χ (c*t) := by
  obtain ⟨Q,q,h⟩ := h
  --> Q : (Space → ℝ) → ℝ;  q : FR t Q
  --> h : ∀ (f : Space → ℝ), Test f → ∃ g, Integrable g volume ∧ (∀ᵐ (x : Space), V x * (χ x * f x) ^ 2 ≤ g x) ∧ ∫ (x : Space), g x ≤ (a * Kin fun x => χ x * f x) + Q f
  refine ⟨_,q.mul k,fun f T => ?_⟩
  --> f : Space → ℝ;  T : Test f
  --> ⊢ ∃ g, Integrable g volume ∧ (∀ᵐ (x : Space), (fun x => c * V x) x * (χ x * f x) ^ 2 ≤ g x) ∧ ∫ (x : Space), g x ≤ (c * a * Kin fun x => χ x * f x) + c * Q f
  obtain ⟨g,g1,g2,g3⟩ := h f T
  --> g : Space → ℝ;  g1 : Integrable g volume;  g2 : ∀ᵐ (x : Space), V x * (χ x * f x) ^ 2 ≤ g x
  --> g3 : ∫ (x : Space), g x ≤ (a * Kin fun x => χ x * f x) + Q f
  exact ⟨fun x => c*g x,g1.const_mul c,g2.mono fun x h => by linear_combination c*h,by rw [integral_const_mul]; /-> ⊢ c * ∫ (a : Space), g a ≤ (c * a * Kin fun x => χ x * f x) + c * Q f -/ linear_combination c*g3⟩
lemma LB.mono {a b V W χ t u} (h : LB a V χ t) (k : a ≤ b) (j : t = u) (w : ∀ᵐ x, W x ≤ V x) : LB b W χ u := by
  obtain ⟨Q,q,h⟩ := h
  --> Q : (Space → ℝ) → ℝ;  q : FR t Q
  --> h : ∀ (f : Space → ℝ), Test f → ∃ g, Integrable g volume ∧ (∀ᵐ (x : Space), V x * (χ x * f x) ^ 2 ≤ g x) ∧ ∫ (x : Space), g x ≤ (a * Kin fun x => χ x * f x) + Q f
  refine ⟨_,q.le j.le,fun f T => ?_⟩
  --> f : Space → ℝ;  T : Test f
  --> ⊢ ∃ g, Integrable g volume ∧ (∀ᵐ (x : Space), W x * (χ x * f x) ^ 2 ≤ g x) ∧ ∫ (x : Space), g x ≤ (b * Kin fun x => χ x * f x) + Q f
  obtain ⟨g,g1,g2,g3⟩ := h f T
  --> g : Space → ℝ;  g1 : Integrable g volume;  g2 : ∀ᵐ (x : Space), V x * (χ x * f x) ^ 2 ≤ g x
  --> g3 : ∫ (x : Space), g x ≤ (a * Kin fun x => χ x * f x) + Q f
  exact ⟨g,g1,by filter_upwards [g2,w] with x a b; grw [b,a],g3.trans (by gcongr; unfold Kin; /-> ⊢ 0 ≤ ∫ (x : Space), ‖fderiv ℝ (fun x => χ x * f x) x‖ ^ 2 -/ positivity)⟩
lemma nd0 (i) : 0 ≤ nd i := sq_nonneg _
lemma ndm : StrictMono nd := fun a b h => by unfold nd; /-> ⊢ (↑a / 12288) ^ 2 < (↑b / 12288) ^ 2 -/ gcongr
lemma fnd_s (x k i) : (fnd x k i = i ∨ nd (fnd x k i) ≤ x) ∧ fnd x k i < i+2^k ∧ (fnd x k i+1 = i+2^k ∨ x < nd (fnd x k i+1)) := by
  induction k generalizing i with
  --> ⊢ (fnd x 0 i = i ∨ nd (fnd x 0 i) ≤ x) ∧ fnd x 0 i < i + 2 ^ 0 ∧ (fnd x 0 i + 1 = i + 2 ^ 0 ∨ x < nd (fnd x 0 i + 1))
  | zero => rw [fnd]; simp
  | succ k h =>
    --> h : ∀ (i : ℕ), (fnd x k i = i ∨ nd (fnd x k i) ≤ x) ∧ fnd x k i < i + 2 ^ k ∧ (fnd x k i + 1 = i + 2 ^ k ∨ x < nd (fnd x k i + 1))
    --> ⊢ (fnd x (k + 1) i = i ∨ nd (fnd x (k + 1) i) ≤ x) ∧ fnd x (k + 1) i < i + 2 ^ (k + 1) ∧ (fnd x (k + 1) i + 1 = i + 2 ^ (k + 1) ∨ x < nd (fnd x (k + 1) i + 1))
    have a := h i; have b := h (i+2^k)
    --> a : (fnd x k i = i ∨ nd (fnd x k i) ≤ x) ∧ fnd x k i < i + 2 ^ k ∧ (fnd x k i + 1 = i + 2 ^ k ∨ x < nd (fnd x k i + 1))
    --> b : (fnd x k (i + 2 ^ k) = i + 2 ^ k ∨ nd (fnd x k (i + 2 ^ k)) ≤ x) ∧ fnd x k (i + 2 ^ k) < i + 2 ^ k + 2 ^ k ∧ (fnd x k (i + 2 ^ k) + 1 = i + 2 ^ k + 2 ^ k ∨ x < nd (fnd x k (i + 2 ^ k) + 1))
    rw [fnd]; simp only [Nat.succ_ne_zero,if_false,Nat.add_sub_cancel,pow_succ]; /-> ⊢ ((if nd (i + 2 ^ k) ≤ x then fnd x k (i + 2 ^ k) else fnd x k i) = i ∨ nd (if nd (i + 2 ^ k) ≤ x then fnd x k (i + 2 ^ k) else fnd x k i) ≤ x) ∧ (if nd (i + 2 ^ k) ≤ x then fnd x k (i + 2 ^ k) else fnd x k i) < i + 2 ^ k * 2 ∧ ((if nd (i + 2 ^ k) ≤ x then fnd x k (i + 2 ^ k) else fnd x k i) + 1 = i + 2 ^ k * 2 ∨ x < nd ((if nd (i + 2 ^ k) ≤ x then fnd x k (i + 2 ^ k) else fnd x k i) + 1)) -/ split_ifs <;> grind
lemma ix1 (x) : ix x ≤ 32767 := by have := (fnd_s x 15 0).2.1; unfold ix; /-> this : fnd x 15 0 < 0 + 2 ^ 15  ⊢ fnd x 15 0 ≤ 32767 -/ omega
lemma ix2 {x} (h : 0 ≤ x) : nd (ix x) ≤ x := (fnd_s x 15 0).1.elim (fun e => by simpa [ix,e,nd]) id
lemma ix3 {x} (h : ix x < 32767) : x < nd (ix x+1) := (fnd_s x 15 0).2.2.resolve_left (by unfold ix at h; /-> h : fnd x 15 0 < 32767  ⊢ ¬fnd x 15 0 + 1 = 0 + 2 ^ 15 -/ omega)
lemma ixm : Monotone ix := fun x y h => by
  --> ⊢ ix x ≤ ix y
  by_contra! n
  --> n : ix y < ix x  ⊢ False
  have a := ix3 (n.trans_le (ix1 x))
  --> a : y < nd (ix y + 1)
  have b : nd (ix x) ≤ x := (fnd_s x 15 0).1.resolve_left (by unfold ix at n; /-> n : fnd y 15 0 < fnd x 15 0  ⊢ ¬fnd x 15 0 = 0 -/ omega)
  linarith [ndm.monotone (show ix y+1 ≤ ix x from n)]
lemma ixn (v : ℕ → ℝ) {X : Type} [MetricSpace X] [MeasurableSpace X] {f : X → ℝ} (h : Measurable f) : Nice fun x => v (ix (f x)) :=
  nice_of ((Measurable.of_discrete (f:=v)).comp (ixm.measurable.comp h)) (∑ i ∈ rg 32768, |v i|) fun x => Finset.single_le_sum (f:=fun i => |v i|) (fun _ _ => abs_nonneg _) (Finset.mem_range.2 (Nat.lt_succ_of_le (ix1 _)))
lemma stepm {v : ℕ → ℝ} (h : ∀ i < 32767, v i ≤ v (i+1)) {a b} (k : a ≤ b) (j : b ≤ 32767) : v a ≤ v b := by
  induction b, k using Nat.le_induction with
  --> j : a ≤ 32767  ⊢ v a ≤ v a
  | base => rfl
  --> i : b ≤ 32767 → v a ≤ v b;  j : b + 1 ≤ 32767  ⊢ v a ≤ v (b + 1)
  | succ b _ i => exact (i (by omega)).trans (h b j)
def Z1 (c k : ℕ) (r : ℝ) := if k=2 then 1.00002*zf c 2 (le c k*r) else zf c 0 (le c k*r)
def Z2 (c k : ℕ) (r : ℝ) := if k=2 then 0 else zf c 1 (le c k*r)
def UU (c k : ℕ) (p q : ℝ) := (q*Z1 c k p+p*Z2 c k q+p*q*(le c k*(GS c k p p q q-ka c)))/be c k
@[fun_prop] lemma zf_c (c t) : Continuous (zf c t) := by unfold zf; /-> ⊢ Continuous fun r => zc0 c t + ∑ k ∈ rg 100, zc c t k * max (kn k - r) 0 -/ fun_prop
@[fun_prop] lemma UUn (c k) : Nice fun z : ℝ×ℝ => UU c k z.1 z.2 := by
  have a : Continuous (Z1 c k) := by unfold Z1; /-> ⊢ Continuous fun r => if k = 2 then 1.00002 * zf c 2 (le c k * r) else zf c 0 (le c k * r) -/ split_ifs <;> fun_prop
  have b : Continuous (Z2 c k) := by unfold Z2; /-> ⊢ Continuous fun r => if k = 2 then 0 else zf c 1 (le c k * r) -/ split_ifs <;> fun_prop
  refine (Nice.add (by fun_prop) (Nice.mul (by fun_prop) (Nice.mul (by fun_prop) (Nice.sub ?_ (by fun_prop))))).div _
  --> ⊢ Nice fun z => GS c k z.1 z.1 z.2 z.2
  by_cases h : k=2 <;> simp only [GS,h,if_true,if_false]
  --> h : k = 2  ⊢ Nice fun z => if ix (lc c * z.1) < nb c then gC c (ix (lc c * z.1)) else -1000
  · exact ixn (fun i => if i<nb c then gC c i else -1000) (by fun_prop)
  --> h : ¬k = 2
  --> ⊢ Nice fun z => gP c (ix (max (max (dd c - lb c * z.2) (dA c - lb c * z.1)) (if fl c = 1 then la c * z.2 - db c else 0)))
  · exact ixn _ (by split_ifs <;> fun_prop)
@[fun_prop] lemma own (c k) : Nice (ow c k) := by
  unfold ow; split_ifs
  --> h✝ : k = 2  ⊢ Nice fun r => om c (ix (lc c * r))
  exacts [ixn _ (by fun_prop), nice_const _]
section
variable (F : Facts) {c : ℕ} (hc : c < nc)
include F hc
lemma zfa {t a b} (ht : t < 3) (h : a ≤ b) : zf c t b ≤ zf c t a := by
  unfold zf; gcongr with k hk; /-> k : ℕ;  hk : k ∈ rg 100  ⊢ 0 ≤ zc c t k -/ exact (F.f0 c hc t ht).2.1 k (by simpa using hk)
lemma zfl {t} (ht : t < 3) (a) : zc0 c t ≤ zf c t a := le_add_of_nonneg_right (Finset.sum_nonneg fun k hk => mul_nonneg ((F.f0 c hc t ht).2.1 k (by simpa using hk)) (le_max_right _ _))
lemma zf0 {t} (ht : t < 3) (a) : 0 ≤ zf c t a := (F.f0 c hc t ht).1.trans (zfl F hc ht a)
lemma zft {t a} (ht : t < 3) (h : 0 ≤ a) : zf c t a ≤ zt c t (ix a) := zfa F hc ht (ix2 h)
lemma zfc {t} {a b r w : ℝ} (ht : t < 3) (h : 0 ≤ w) (k : 0 ≤ 1-w) (e : r = (1-w)*a+w*b) : zf c t r ≤ (1-w)*zf c t a+w*zf c t b := by
  have := sl (n:=100) fun i hi => show zc c t i*max (kn i-r) 0 ≤ (1-w)*(zc c t i*max (kn i-a) 0)+w*(zc c t i*max (kn i-b) 0) by
    have p := (F.f0 c hc t ht).2.1 i hi
    --> p : 0 ≤ zc c t i
    have : max (kn i-r) 0 ≤ (1-w)*max (kn i-a) 0+w*max (kn i-b) 0 := max_le (by linear_combination (1-w)*le_max_left (kn i-a) 0+w*le_max_left (kn i-b) 0-e) (by positivity)
    linear_combination zc c t i*this
  --> this : ∑ i ∈ rg 100, zc c t i * max (kn i - r) 0 ≤ ∑ i ∈ rg 100, ((1 - w) * (zc c t i * max (kn i - a) 0) + w * (zc c t i * max (kn i - b) 0))
  simp only [Finset.sum_add_distrib,← Finset.mul_sum] at this; unfold zf; /-> this : … ≤ (1 - w) * ∑ i ∈ rg 100, zc c t i * max (kn i - a) 0 + w * ∑ i ∈ rg 100, zc c t i * max (kn i - b) 0  ⊢ zc0 c t + ∑ k ∈ rg 100, zc c t k * max (kn k - r) 0 ≤ (1 - w) * (zc0 c t + ∑ k ∈ rg 100, zc c t k * max (kn k - a) 0) + w * (zc0 c t + ∑ k ∈ rg 100, zc c t k * max (kn k - b) 0) -/ linarith
lemma lpos : 0 < la c ∧ 0 < lb c ∧ 0 < lc c ∧ ∀ k, 0 < le c k := by
  obtain ⟨_,_,_,a,b,d⟩ := F.f2 c hc
  --> left✝² : ∀ i < 32767, gP c (i + 1) ≤ gP c i ∧ gC c i ≤ gC c (i + 1) ∧ om c (i + 1) ≤ om c i
  --> left✝¹ : 0 ≤ om c 32767;  left✝ : 0 ≤ gC c 0;  a : 0 < la c;  b : la c < lb c;  d : 0 < lc c
  exact ⟨a,a.trans b,d,fun k => by unfold le; /-> k : ℕ  ⊢ 0 < if k = 0 then la c else if k = 1 then lb c else lc c -/ split_ifs <;> linarith⟩
lemma gPa {a b} (h : a ≤ b) : gP c (ix b) ≤ gP c (ix a) := neg_le_neg_iff.1 (stepm (v:=fun i => -gP c i) (fun i h => neg_le_neg ((F.f2 c hc).1 i h).1) (ixm h) (ix1 _))
lemma oma {a b} (h : a ≤ b) (k : b ≤ 32767) : om c b ≤ om c a := neg_le_neg_iff.1 (stepm (v:=fun i => -om c i) (fun i h => neg_le_neg ((F.f2 c hc).1 i h).2.2) h k)
lemma gCm {a b} (h : a ≤ b) (k : b ≤ 32767) : gC c a ≤ gC c b := stepm (fun i h => ((F.f2 c hc).1 i h).2.1) h k
lemma gC0 {b} (k : b ≤ 32767) : 0 ≤ gC c b := (F.f2 c hc).2.2.1.trans (gCm F hc b.zero_le k)
lemma gCs {a b d} (h : a ≤ b) (k : b ≤ d) (j : d ≤ 32767) : (if b<nb c then gC c b else -1000) ≤ if a<nb c then gC c d else -1000 := by
  have := gCm F hc k j; have := gC0 F hc j; /-> this✝ : gC c b ≤ gC c d;  this : 0 ≤ gC c d -/ split_ifs <;> first | omega | linarith
lemma cellU {s k a b} (hk : k < 3) (hs : s < ns) (e1 : jc s = c) (e2 : jk s = k) (h : a < N1 s) (h' : b < N2 s) :
    CB (fun x y => lam (ja s)-UU c k (x+y) (x-y)) (xx (ja s) a) (xx (ja s) (a+1)) (xx (jb s) b) (xx (jb s) (b+1)) (W0 s a b) := by
  obtain ⟨ha,hb,s1,s2,x0,y0,y1,HA,HW,T⟩ := F.f9 s hs
  --> ha : ja s < nx;  hb : jb s < nx;  s1 : sg (ja s) = 1;  s2 : sg (jb s) = 0;  x0 : xx (ja s) 0 = 1
  --> y0 : xx (jb s) 0 = -1;  y1 : xx (jb s) (N2 s) = 1
  --> HA : ∀ i < n1 s, AA (ja s) i ≤ lam (jb s) ∧ ee (ja s) i 0 = 0
  --> HW : ∀ a < N1 s, ∀ b < N2 s, 0 < WW s a b ∧ (a = 0 ∨ 0 < od (pc s a b) (qc s a b) (Hc s a b))
  --> T : ∑ a ∈ rg (N1 s), trr s a ≤ trs s
  obtain ⟨l1,l2,l3,l4⟩ := lpos F hc
  --> l1 : 0 < la c;  l2 : 0 < lb c;  l3 : 0 < lc c;  l4 : ∀ (k : ℕ), 0 < le c k
  have l4 := l4 k
  --> l4 : 0 < le c k
  have r1 := xle F ha a.zero_le h.le
  --> r1 : xx (ja s) 0 ≤ xx (ja s) a
  have r2 := xle F hb b.zero_le h'.le
  --> r2 : xx (jb s) 0 ≤ xx (jb s) b
  have r3 := xle F hb (a:=b+1) (b:=N2 s) h' le_rfl
  --> r3 : xx (jb s) (b + 1) ≤ xx (jb s) (N2 s)
  have r4 := xlt F ha h; have r5 := xlt F hb h'
  --> r4 : xx (ja s) a < xx (ja s) (a + 1);  r5 : xx (jb s) b < xx (jb s) (b + 1)
  have H0 : 0 < Hc s a b := by unfold Hc hh; linarith
  have p0 : 0 ≤ pc s a b-Hc s a b := by unfold pc xc Hc hh; /-> ⊢ 0 ≤ (xx (ja s) a + xx (ja s) (a + 1)) / 2 + (xx (jb s) b + xx (jb s) (b + 1)) / 2 - (xx (ja s) (a + 1) - xx (ja s) a + (xx (jb s) (b + 1) - xx (jb s) b)) / 2 -/ linarith
  have q0 : 0 ≤ qc s a b-Hc s a b := by unfold qc xc Hc hh; /-> ⊢ 0 ≤ (xx (ja s) a + xx (ja s) (a + 1)) / 2 - (xx (jb s) b + xx (jb s) (b + 1)) / 2 - (xx (ja s) (a + 1) - xx (ja s) a + (xx (jb s) (b + 1) - xx (jb s) b)) / 2 -/ linarith
  have B := (F.f10 c hc k hk).1
  --> B : 0 < be c k
  have pos := (HW a h b h').1
  --> pos : 0 < WW s a b
  rw [WW,WW_eq F hs h h'] at pos
  --> pos : 0 < W0 s a b
  have pos := pos_of_mul_pos_right pos (mul_pos (sub_pos.2 r4) (sub_pos.2 r5)).le
  --> pos : 0 < wd (jc s) (jk s) (lam (ja s)) (pc s a b) (qc s a b) (Hc s a b)
  unfold W0; rw [e1,e2] at pos ⊢
  --> pos : 0 < wd c k (lam (ja s)) (pc s a b) (qc s a b) (Hc s a b)
  --> ⊢ CB … (xx (ja s) a) (xx (ja s) (a + 1)) (xx (jb s) b) (xx (jb s) (b + 1)) (hh (ja s) a * hh (jb s) b * wd c k (lam (ja s)) (pc s a b) (qc s a b) (Hc s a b))
  have ab (u v : ℝ) : (|u|+|v|)/be c k = |-u/be c k|+|-v/be c k| := by simp [abs_div,abs_of_pos B,add_div]
  refine cb_iv (H:=Hc s a b) (p:=pc s a b) (q:=qc s a b) r4 r5 rfl rfl rfl (ab _ _) pos fun t u ht hu x _ y _ e1 e2 => ?_
  --> t u : ℝ;  ht : |t| ≤ 1;  hu : |u| ≤ 1;  x : ℝ;  x✝¹ : x ∈ Ioo (xx (ja s) a) (xx (ja s) (a + 1))
  --> y : ℝ;  x✝ : y ∈ Ioo (xx (jb s) b) (xx (jb s) (b + 1));  e1 : x + y = pc s a b + Hc s a b * t
  --> e2 : x - y = qc s a b + Hc s a b * u  ⊢ (long)
  clear pos; rw [e1,e2]
  --> pos : 0 < W0 s a b  ⊢ (long)
  generalize Hc s a b = H at *; generalize pc s a b = p at *; generalize qc s a b = q at *
  --> H : ℝ;  H0 : 0 < H;  p : ℝ;  p0 : 0 ≤ p - H;  e1 : x + y = p + H * t;  q : ℝ;  q0 : 0 ≤ q - H
  --> e2 : x - y = q + H * u  ⊢ (long)
  obtain ⟨t1,t2⟩ := abs_le.1 ht; obtain ⟨u1,u2⟩ := abs_le.1 hu
  --> t1 : -1 ≤ t;  t2 : t ≤ 1;  u1 : -1 ≤ u;  u2 : u ≤ 1  ⊢ (long)
  have p1 : p-H ≤ p+H*t := by linear_combination H*t1
  have p2 : p+H*t ≤ p+H := by linear_combination H*t2
  have q1 : q-H ≤ q+H*u := by linear_combination H*u1
  have q2 : q+H*u ≤ q+H := by linear_combination H*u2
  have Z (j) (hj : j < 3) (p t : ℝ) (p0 : 0 ≤ p-H) (t1 : -1 ≤ t) (t2 : t ≤ 1) : zf c j (le c k*(p+H*t)) ≤ (1-(1+t)/2)*zt c j (ix (le c k*(p-H)))+(1+t)/2*zt c j (ix (le c k*(p+H))) := by
    have a : 0 ≤ (1+t)/2 := by linarith
    have b : 0 ≤ 1-(1+t)/2 := by linarith
    exact (zfc F hc hj a b (by ring)).trans (add_le_add (mul_le_mul_of_nonneg_left (zft F hc hj (by positivity)) b) (mul_le_mul_of_nonneg_left (zft F hc hj (mul_nonneg l4.le (by linarith))) a))
  have A1 : Z1 c k (p+H*t) ≤ (1-(1+t)/2)*z1 c k (p-H)+(1+t)/2*z1 c k (p+H) := by
    unfold Z1 z1; /-> ⊢ (if k = 2 then 1.00002 * zf c 2 (le c k * (p + H * t)) else zf c 0 (le c k * (p + H * t))) ≤ ((1 - (1 + t) / 2) * if k = 2 then 1.00002 * zt c 2 (ix (le c k * (p - H))) else zt c 0 (ix (le c k * (p - H)))) + (1 + t) / 2 * if k = 2 then 1.00002 * zt c 2 (ix (le c k * (p + H))) else zt c 0 (ix (le c k * (p + H))) -/ split_ifs <;> linarith [Z 0 (by omega) p t p0 t1 t2,Z 2 (by omega) p t p0 t1 t2]
  have A2 : Z2 c k (q+H*u) ≤ (1-(1+u)/2)*z2 c k (q-H)+(1+u)/2*z2 c k (q+H) := by
    unfold Z2 z2; /-> ⊢ (if k = 2 then 0 else zf c 1 (le c k * (q + H * u))) ≤ ((1 - (1 + u) / 2) * if k = 2 then 0 else zt c 1 (ix (le c k * (q - H)))) + (1 + u) / 2 * if k = 2 then 0 else zt c 1 (ix (le c k * (q + H))) -/ split_ifs <;> linarith [Z 1 (by omega) q u q0 u1 u2]
  have A3 : le c k*(GS c k (p+H*t) (p+H*t) (q+H*u) (q+H*u)-ka c) ≤ le c k*(GS c k (p-H) (p+H) (q-H) (q+H)-ka c) := by
    gcongr; by_cases h : k=2 <;> simp only [GS,h,if_true,if_false]
    --> h : k = 2
    --> ⊢ (if ix (lc c * (p + H * t)) < nb c then gC c (ix (lc c * (p + H * t))) else -1000) ≤ if ix (lc c * (p - H)) < nb c then gC c (ix (lc c * (p + H))) else -1000
    · exact gCs F hc (ixm (by gcongr _*?_)) (ixm (by gcongr _*?_)) (ix1 _)
    --> h : ¬k = 2
    --> ⊢ gP c (ix (max (max (dd c - lb c * (q + H * u)) (dA c - lb c * (p + H * t))) (if fl c = 1 then la c * (q + H * u) - db c else 0))) ≤ gP c (ix (max (max (dd c - lb c * (q + H)) (dA c - lb c * (p + H))) (if fl c = 1 then la c * (q - H) - db c else 0)))
    · apply gPa F hc; refine max_le_max (max_le_max (by gcongr _-_*?_) (by gcongr _-_*?_)) ?_
      --> ⊢ (if fl c = 1 then la c * (q - H) - db c else 0) ≤ if fl c = 1 then la c * (q + H * u) - db c else 0
      split_ifs; gcongr _*?_-_; /-> h✝ : ¬fl c = 1  ⊢ 0 ≤ 0 -/ rfl
  have K (v : ℝ) : |v*t*u| ≤ |v| := by grw [abs_mul,abs_mul,ht,hu]; /-> ⊢ |v| * 1 * 1 ≤ |v| -/ simp
  have P := p0.trans p1; have Q := q0.trans q1
  --> P : 0 ≤ p + H * t;  Q : 0 ≤ q + H * u  ⊢ (long)
  generalize le c k*(GS c k (p-H) (p+H) (q-H) (q+H)-ka c) = G at *
  --> G : ℝ;  A3 : le c k * (GS c k (p + H * t) (p + H * t) (q + H * u) (q + H * u) - ka c) ≤ G  ⊢ (long)
  unfold UU
  linear_combination ((q+H*u)*A1+(p+H*t)*A2+((p+H*t)*(q+H*u))*A3+H*(abs_le.1 (K ((z1 c k (p-H)-z1 c k (p+H))/2))).1+H*(abs_le.1 (K ((z2 c k (q-H)-z2 c k (q+H))/2))).1+H^2*(abs_le.1 (K G)).2)/be c k
lemma outU {k p q} (hk : k < 3) (hp : XX c k-1 ≤ p) (hq : XX c k-1 ≤ q) : UU c k p q ≤ 0 := by
  obtain ⟨B,X,O,_⟩ := F.f10 c hc k hk
  --> B : 0 < be c k;  X : 1 < XX c k
  --> O : (z1 c k (XX c k - 1) + z2 c k (XX c k - 1)) / (XX c k - 1) + le c k * (GO c k (XX c k - 1) - ka c) ≤ 0
  --> right✝ : nm (sid c k (nmo c k)) = 0 ∧ ∀ m < nmo c k + 1, sid c k m < ns ∧ jc (sid c k m) = c ∧ jk (sid c k m) = k ∧ am (ja (sid c k m)) = m ∧ am (jb (sid c k m)) = m ∧ xx (ja (sid c k m)) (N1 (sid c k m)) = XX c k
  obtain ⟨l1,l2,l3,l4⟩ := lpos F hc
  --> l1 : 0 < la c;  l2 : 0 < lb c;  l3 : 0 < lc c;  l4 : ∀ (k : ℕ), 0 < le c k
  have l4 := l4 k; have X := sub_pos.2 X
  --> l4 : 0 < le c k;  X : 0 < XX c k - 1
  generalize XX c k-1 = r at *
  --> r : ℝ;  hp : r ≤ p;  hq : r ≤ q;  O : (z1 c k r + z2 c k r) / r + le c k * (GO c k r - ka c) ≤ 0
  --> X : 0 < r
  have P := X.trans_le hp; have Q := X.trans_le hq
  --> P : 0 < p;  Q : 0 < q
  have Z (j) (hj : j < 3) (p) (h : r ≤ p) : zf c j (le c k*p)/p ≤ zt c j (ix (le c k*r))/r :=
    div_le_div₀ (zf0 F hc hj _) ((zfa F hc hj (by gcongr)).trans (zft F hc hj (by positivity))) X h
  have A1 : Z1 c k p/p+Z2 c k q/q ≤ (z1 c k r+z2 c k r)/r := by
    unfold Z1 Z2 z1 z2; split_ifs
    --> h✝ : k = 2
    --> ⊢ 1.00002 * zf c 2 (le c k * p) / p + 0 / q ≤ (1.00002 * zt c 2 (ix (le c k * r)) + 0) / r
    · linear_combination 1.00002*Z 2 (by omega) p hp
    --> h✝ : ¬k = 2
    --> ⊢ zf c 0 (le c k * p) / p + zf c 1 (le c k * q) / q ≤ (zt c 0 (ix (le c k * r)) + zt c 1 (ix (le c k * r))) / r
    · linear_combination Z 0 (by omega) p hp+Z 1 (by omega) q hq
  have A3 : GS c k p p q q ≤ GO c k r := by
    by_cases h : k=2 <;> simp only [GS,GO,h,if_true,if_false]
    --> h : k = 2
    --> ⊢ (if ix (lc c * p) < nb c then gC c (ix (lc c * p)) else -1000) ≤ if ix (lc c * r) < nb c then gC c 32767 else -1000
    · exact gCs F hc (ixm (by gcongr)) (ix1 _) le_rfl
    --> h : ¬k = 2
    --> ⊢ gP c (ix (max (max (dd c - lb c * q) (dA c - lb c * p)) (if fl c = 1 then la c * q - db c else 0))) ≤ gP c (ix (if fl c = 1 then la c * r - db c else 0))
    · refine gPa F hc (le_max_of_le_right ?_); split_ifs; gcongr; rfl
  grw [← A1,← A3] at O
  --> O : Z1 c k p / p + Z2 c k q / q + le c k * (GS c k p p q q - ka c) ≤ 0
  refine div_nonpos_of_nonpos_of_nonneg ?_ B.le
  --> ⊢ q * Z1 c k p + p * Z2 c k q + p * q * (le c k * (GS c k p p q q - ka c)) ≤ 0
  field_simp at O; /-> O : Z1 c k p * q + p * Z2 c k q + p * q * le c k * (GS c k p p q q - ka c) ≤ p * q * 0 -/ linarith
omit F hc in
def sj (c k : ℕ) (n : ℤ) := sid c k (min n.natAbs (nmo c k))
omit F hc in
def J3 (X : ℝ) (u : ℝ → ℝ → ℝ → ℝ) := It 1 X fun x => It (-1) 1 fun y => It (-π) π fun t => u x y t
lemma sjs {k} (hk : k < 3) (n) : sj c k n < ns ∧ jc (sj c k n) = c ∧ jk (sj c k n) = k ∧ (am (ja (sj c k n)):ℝ)^2 ≤ n^2 ∧ (am (jb (sj c k n)):ℝ)^2 ≤ n^2 ∧ xx (ja (sj c k n)) (aN (ja (sj c k n))) = XX c k ∧ IA (ja (sj c k n)) = It 1 (XX c k) ∧ IA (jb (sj c k n)) = It (-1) 1 := by
  obtain ⟨a,b,d,e,f,g⟩ := (F.f10 c hc k hk).2.2.2.2 (min n.natAbs (nmo c k)) (by omega)
  --> a : sid c k (min n.natAbs (nmo c k)) < ns;  b : jc (sid c k (min n.natAbs (nmo c k))) = c
  --> d : jk (sid c k (min n.natAbs (nmo c k))) = k
  --> e : am (ja (sid c k (min n.natAbs (nmo c k)))) = min n.natAbs (nmo c k)
  --> f : am (jb (sid c k (min n.natAbs (nmo c k)))) = min n.natAbs (nmo c k)
  --> g : xx (ja (sid c k (min n.natAbs (nmo c k)))) (N1 (sid c k (min n.natAbs (nmo c k)))) = XX c k
  obtain ⟨_,_,_,_,x0,y0,y1,_⟩ := F.f9 _ a
  --> left✝³ : ja (sid c k (min n.natAbs (nmo c k))) < nx
  --> left✝² : jb (sid c k (min n.natAbs (nmo c k))) < nx
  --> left✝¹ : sg (ja (sid c k (min n.natAbs (nmo c k)))) = 1
  --> left✝ : sg (jb (sid c k (min n.natAbs (nmo c k)))) = 0
  --> x0 : xx (ja (sid c k (min n.natAbs (nmo c k)))) 0 = 1
  --> y0 : xx (jb (sid c k (min n.natAbs (nmo c k)))) 0 = -1
  --> y1 : xx (jb (sid c k (min n.natAbs (nmo c k)))) (N2 (sid c k (min n.natAbs (nmo c k)))) = 1
  have : ((min n.natAbs (nmo c k):ℕ):ℝ)^2 ≤ n^2 := by grw [min_le_left]; /-> ⊢ ↑n.natAbs ^ 2 ≤ ↑n ^ 2 -/ simp
  exact ⟨a,b,d,by rwa [sj,e],by rwa [sj,f],g,congrArg₂ _ x0 g,congrArg₂ _ y0 y1⟩
lemma allm {k} (hk : k < 3) (f p q G : ℝ → ℝ → ℝ → ℝ) (cf : Continuous fun z : R3 => f z.1 z.2.1 z.2.2) (cp : Continuous fun z : R3 => p z.1 z.2.1 z.2.2) (cq : Continuous fun z : R3 => q z.1 z.2.1 z.2.2) (cG : Continuous fun z : R3 => G z.1 z.2.1 z.2.2)
    (d1 : ∀ y t, ∀ x ∈ Ioo 1 (XX c k), HasDerivAt (fun x => f x y t) (p x y t/√(aw 1 x)) x)
    (d2 : ∀ x t, ∀ y ∈ Ioo (-1) 1, HasDerivAt (fun y => f x y t) (q x y t/√(aw 0 y)) y)
    (d3 : ∀ x y t, HasDerivAt (f x y) (√(aw 1 x)*√(aw 0 y)*G x y t) t) (per : ∀ x y, f x y (-π) = f x y π) :
    2*π*J3 (XX c k) (fun x y t => UU c k (x+y) (x-y)*f x y t^2) ≤ 2*π*J3 (XX c k) (fun x y t => p x y t^2+q x y t^2+√(aw 0 y)^2*G x y t^2+√(aw 1 x)^2*G x y t^2)+
    ∑ n ∈ Finset.Icc (-(nmo c k:ℤ)) (nmo c k), ∑ j ∈ rg (nm (sj c k n)), J3 (XX c k) (fun x y t => bsum (sj c k n) (MM (sj c k n) j) x y*(cas n t*f x y t))^2 := by
  have P0 := pars2 1 (XX c k) (-1) 1 f (fun x y => UU c k (x+y) (x-y)) cf
  --> P0 : HasSum (fun n => It 1 (XX c k) fun x => It (-1) 1 fun y => UU c k (x + y) (x - y) * co n (f x y) ^ 2) (2 * π * It 1 (XX c k) fun x => It (-1) 1 fun y => It (-π) π fun t => UU c k (x + y) (x - y) * f x y t ^ 2)
  have P1 := pars2 1 (XX c k) (-1) 1 p (fun x y => 1) cp
  --> P1 : HasSum (fun n => It 1 (XX c k) fun x => It (-1) 1 fun y => 1 * co n (p x y) ^ 2) (2 * π * It 1 (XX c k) fun x => It (-1) 1 fun y => It (-π) π fun t => 1 * p x y t ^ 2)
  have P2 := pars2 1 (XX c k) (-1) 1 q (fun x y => 1) cq
  --> P2 : HasSum (fun n => It 1 (XX c k) fun x => It (-1) 1 fun y => 1 * co n (q x y) ^ 2) (2 * π * It 1 (XX c k) fun x => It (-1) 1 fun y => It (-π) π fun t => 1 * q x y t ^ 2)
  have P3 := (Equiv.neg ℤ).hasSum_iff.2 (pars2 1 (XX c k) (-1) 1 G (fun x y => √(aw 0 y)^2) cG)
  --> P3 : HasSum ((fun n => It 1 (XX c k) fun x => It (-1) 1 fun y => √(aw 0 y) ^ 2 * co n (G x y) ^ 2) ∘ ⇑(Equiv.neg ℤ)) (2 * π * It 1 (XX c k) fun x => It (-1) 1 fun y => It (-π) π fun t => √(aw 0 y) ^ 2 * G x y t ^ 2)
  have P4 := (Equiv.neg ℤ).hasSum_iff.2 (pars2 1 (XX c k) (-1) 1 G (fun x y => √(aw 1 x)^2) cG)
  --> P4 : HasSum ((fun n => It 1 (XX c k) fun x => It (-1) 1 fun y => √(aw 1 x) ^ 2 * co n (G x y) ^ 2) ∘ ⇑(Equiv.neg ℤ)) (2 * π * It 1 (XX c k) fun x => It (-1) 1 fun y => It (-π) π fun t => √(aw 1 x) ^ 2 * G x y t ^ 2)
  refine hasSum_le (fun n => ?_) P0 (HasSum.add (?_ : HasSum (fun n => It 1 (XX c k) fun x => It (-1) 1 fun y => co n (p x y)^2+co n (q x y)^2+(√(aw 0 y)*co (-n) (G x y))^2+(√(aw 1 x)*co (-n) (G x y))^2) _) (hasSum_sum_of_ne_finset_zero fun n h => ?_))
  --> n : ℤ
  --> ⊢ (It 1 (XX c k) fun x => It (-1) 1 fun y => UU c k (x + y) (x - y) * co n (f x y) ^ 2) ≤ (It 1 (XX c k) fun x => It (-1) 1 fun y => co n (p x y) ^ 2 + co n (q x y) ^ 2 + (√(aw 0 y) * co (-n) (G x y)) ^ 2 + (√(aw 1 x) * co (-n) (G x y)) ^ 2) + …
  · obtain ⟨hs,e1,e2,m1,m2,X,I1,I2⟩ := sjs F hc hk n
    --> hs : sj c k n < ns;  e1 : jc (sj c k n) = c;  e2 : jk (sj c k n) = k
    --> m1 : ↑(am (ja (sj c k n))) ^ 2 ≤ ↑n ^ 2;  m2 : ↑(am (jb (sj c k n))) ^ 2 ≤ ↑n ^ 2
    --> X : xx (ja (sj c k n)) (aN (ja (sj c k n))) = XX c k
    --> I1 : It (xx (ja (sj c k n)) 0) (xx (ja (sj c k n)) (aN (ja (sj c k n)))) = It 1 (XX c k)
    --> I2 : It (xx (jb (sj c k n)) 0) (xx (jb (sj c k n)) (aN (jb (sj c k n)))) = It (-1) 1
    have := mode F hs (f:=fun x y => co n (f x y)) (p:=fun x y => co n (p x y)) (q:=fun x y => co n (q x y)) (G:=fun x y => co (-n) (G x y)) (by unfold co; fun_prop) (by unfold co; fun_prop) (by unfold co; fun_prop) (by unfold co; /-> ⊢ Continuous fun z => It (-π) π fun t => cas (-n) t * G z.1 z.2 t -/ fun_prop)
      (fun y x h => It_deriv (f:=fun x t => f x y t) (p:=fun x t => p x y t) (k:=fun x => √(aw 1 x)) (by fun_prop) (by fun_prop) (by fun_prop) (by fun_prop) (s1p h.1).1.ne' (d1 y) (X ▸ h))
      (fun x y h => It_deriv (f:=fun y t => f x y t) (p:=fun y t => q x y t) (k:=fun x => √(aw 0 x)) (by fun_prop) (by fun_prop) (by fun_prop) (by fun_prop) (s2p h).1.ne' (d2 x) h)
      (fun x y => by rw [co_d (d3 x y) (by fun_prop) (per x y),co,co,← It_mul]; exact It_eq fun _ _ => by ring) m1 m2 (U:=fun x y => UU c k (x+y) (x-y)) (by fun_prop) (fun a h b h' => cellU F hc hk hs e1 e2 h h')
    rw [I1,I2] at this; simp only [J3,It_mul]; /-> ⊢ … ≤ … + ∑ x ∈ rg (nm (sj c k n)), (It 1 (XX c k) fun x_1 => It (-1) 1 fun y => bsum (sj c k n) (MM (sj c k n) x) x_1 y * It (-π) π fun x => cas n x * f x_1 y x) ^ 2 -/ exact this
  --> ⊢ HasSum (fun n => It 1 (XX c k) fun x => It (-1) 1 fun y => co n (p x y) ^ 2 + co n (q x y) ^ 2 + (√(aw 0 y) * co (-n) (G x y)) ^ 2 + (√(aw 1 x) * co (-n) (G x y)) ^ 2) …
  · have := ((P1.add P2).add P3).add P4
    simp only [J3,co,mul_pow,one_mul,Function.comp,Equiv.neg_apply] at this ⊢
    --> ⊢ HasSum (fun n => It 1 (XX c k) fun x => It (-1) 1 fun y => (It (-π) π fun t => cas n t * p x y t) ^ 2 + (It (-π) π fun t => cas n t * q x y t) ^ 2 + √(aw 0 y) ^ 2 * (It (-π) π fun t => cas (-n) t * G x y t) ^ 2 + √(aw 1 x) ^ 2 * (It (-π) π fun t => cas (-n) t * G x y t) ^ 2) (2 * π * It 1 (XX c k) fun x => It (-1) 1 fun y => It (-π) π fun t => …)
    simp (disch := fun_prop) only [It_add,mul_add]; exact this
  --> n : ℤ;  h : n ∉ Finset.Icc (-↑(nmo c k)) ↑(nmo c k)
  --> ⊢ ∑ j ∈ rg (nm (sj c k n)), (J3 (XX c k) fun x y t => bsum (sj c k n) (MM (sj c k n) j) x y * (cas n t * f x y t)) ^ 2 = 0
  · rw [sj,min_eq_right (by simp at h; omega),(F.f10 c hc k hk).2.2.2.1]; /-> ⊢ ∑ j ∈ rg 0, (J3 (XX c k) fun x y t => bsum (sid c k (nmo c k)) (MM (sid c k (nmo c k)) j) x y * (cas n t * f x y t)) ^ 2 = 0 -/ rfl
lemma job {k} (hk : k < 3) {A B : Space} {l : ℝ} (hl : 0 < l) (h : ‖A-B‖ = 2*l) {χ : Space → ℝ} (cχ : ContDiff ℝ 1 χ) (hχ : ∀ x, χ x^2 ≤ ow c k (‖x-A‖/l)) :
    LB 1 (fun x => UU c k (‖x-A‖/l) (‖x-B‖/l)/(‖x-A‖*‖x-B‖)) χ (TJ c k/l^2) := by
  obtain ⟨Ψ,L,mp,dΨ,rA,rB,fr⟩ := frame hl h
  --> Ψ : (Fin 3 → ℝ) ≃ᵐ Space;  L : (Fin 3 → ℝ) →L[ℝ] Space;  mp : MeasurePreserving (⇑Ψ) volume volume
  --> dΨ : ∀ (v : Fin 3 → ℝ), HasFDerivAt (⇑Ψ) L v;  rA : ∀ (v : Fin 3 → ℝ), ‖Ψ v - A‖ = rr l v
  --> rB : ∀ (v : Fin 3 → ℝ), ‖Ψ v - B‖ = rr (-l) v
  --> fr : ∀ (D : Space →L[ℝ] ℝ), ∃ a b c, ‖D‖ ^ 2 = a ^ 2 + b ^ 2 + c ^ 2 ∧ ∀ (v : Fin 3 → ℝ), D (L v) = v 0 * a + v 1 * b + v 2 * c
  obtain ⟨S0,mS,out,cov⟩ := cov0 (XX c k) hl
  --> S0 : Set (Fin 3 → ℝ);  mS : MeasurableSet S0
  --> out : ∀ᵐ (v : Fin 3 → ℝ), v ∉ S0 → l * (XX c k - 1) ≤ rr l v ∧ l * (XX c k - 1) ≤ rr (-l) v
  --> cov : ∀ (g : (Fin 3 → ℝ) → ℝ) (u : ℝ → ℝ → ℝ → ℝ), (Nice fun z => u z.1 z.2.1 z.2.2) → (∀ x ∈ Ioo 1 (XX c k), ∀ y ∈ Ioo (-1) 1, ∀ t ∈ Ioo (-π) π, (x ^ 2 - y ^ 2) * g (P0 l x y t) = u x y t) → IntegrableOn g S0 volume ∧ ∫ (v : Fin 3 → ℝ) in S0, g v = l ^ 3 * It 1 (XX c k) fun x => It (-1) 1 fun y => It (-π) π fun t => u x y t
  have cc := cχ.continuous
  --> cc : Continuous χ
  have cΨ : Continuous Ψ := continuous_iff_continuousAt.2 fun x => (dΨ x).continuousAt
  obtain ⟨Φ,hΦ⟩ : ∃ Φ : ℝ → ℝ → ℝ → Space, ∀ x y t, Φ x y t = Ψ (P0 l x y t) := ⟨_,fun _ _ _ => rfl⟩
  have cΦ : Continuous fun z : R3 => Φ z.1 z.2.1 z.2.2 := by simp only [hΦ,P0]; /-> ⊢ Continuous fun z => Ψ ![l * (z.1 * z.2.1), l * (√(aw 1 z.1) * √(aw 0 z.2.1) * cos z.2.2), l * (√(aw 1 z.1) * √(aw 0 z.2.1) * sin z.2.2)] -/ exact cΨ.comp (by fun_prop)
  have mS := Ψ.symm.measurable mS
  --> mS : MeasurableSet (⇑Ψ.symm ⁻¹' S0)
  set S := Ψ.symm ⁻¹' S0
  have cov (g : Space → ℝ) (u : ℝ → ℝ → ℝ → ℝ) (e : ∀ x ∈ Ioo 1 (XX c k), ∀ y ∈ Ioo (-1) 1, ∀ t ∈ Ioo (-π) π, (x^2-y^2)*g (Φ x y t) = u x y t) (n : Nice fun z : R3 => u z.1 z.2.1 z.2.2) :
      Integrable (S.indicator g) ∧ ∫ x, S.indicator g x = l^3*J3 (XX c k) u := by
    rw [integrable_indicator_iff mS,integral_indicator mS,← mp.integrableOn_comp_preimage Ψ.measurableEmbedding,← mp.setIntegral_preimage_emb Ψ.measurableEmbedding,show Ψ ⁻¹' S = S0 by ext; /-> x✝ : Fin 3 → ℝ  ⊢ x✝ ∈ ⇑Ψ ⁻¹' S ↔ x✝ ∈ S0 -/ simp [S]]
    --> ⊢ IntegrableOn (g ∘ ⇑Ψ) S0 volume ∧ ∫ (x : Fin 3 → ℝ) in S0, g (Ψ x) ∂volume = l ^ 3 * J3 (XX c k) u
    exact cov _ u n (by simpa [hΦ] using e)
  have l3 := (lpos F hc).2.2.1
  --> l3 : 0 < lc c
  have T (n : ℤ) : ∃ Q, FR (l^3*(2*π*trs (sj c k n))) Q ∧ ∀ f : Space → ℝ, Continuous f → Q f = (l^3)^2*∑ j ∈ rg (nm (sj c k n)), J3 (XX c k) (fun x y t => bsum (sj c k n) (MM (sj c k n) j) x y*(cas n t*(χ (Φ x y t)*f (Φ x y t))))^2 := by
    obtain ⟨hs,e1,e2,m1,m2,X,I1,I2⟩ := sjs F hc hk n
    --> hs : sj c k n < ns;  e1 : jc (sj c k n) = c;  e2 : jk (sj c k n) = k
    --> m1 : ↑(am (ja (sj c k n))) ^ 2 ≤ ↑n ^ 2;  m2 : ↑(am (jb (sj c k n))) ^ 2 ≤ ↑n ^ 2
    --> X : xx (ja (sj c k n)) (aN (ja (sj c k n))) = XX c k
    --> I1 : It (xx (ja (sj c k n)) 0) (xx (ja (sj c k n)) (aN (ja (sj c k n)))) = It 1 (XX c k)
    --> I2 : It (xx (jb (sj c k n)) 0) (xx (jb (sj c k n)) (aN (jb (sj c k n)))) = It (-1) 1
    obtain ⟨N,nN,eN,tN⟩ := trace F hs (own c k) (fun a b h => by unfold ow; split_ifs; exacts [oma F hc (ixm (by gcongr)) (ix1 _),le_rfl]) (fun r => by unfold ow; split_ifs; exacts [(F.f2 c hc).2.1.trans (oma F hc (ix1 _) le_rfl),zero_le_one]) (by rw [e1,e2])
    --> N : ℕ → ℝ → ℝ → ℝ;  nN : ∀ (k : ℕ), Nice fun z => N k z.1 z.2
    --> eN : ∀ (k_1 : ℕ) (x y : ℝ), y ∈ Ioo (-1) 1 → (x ^ 2 - y ^ 2) * N k_1 x y = bsum (sj c k n) (MM (sj c k n) k_1) x y
    --> tN : (∑ k_1 ∈ rg (nm (sj c k n)), It (xx (ja (sj c k n)) 0) (xx (ja (sj c k n)) (aN (ja (sj c k n)))) fun x => It (xx (jb (sj c k n)) 0) (xx (jb (sj c k n)) (aN (jb (sj c k n)))) fun y => (fun x y => ow c k (x + y) * ((x ^ 2 - y ^ 2) * N k_1 x y ^ 2)) x y) ≤ trs (sj c k n)
    rw [I1,I2] at tN
    --> tN : (∑ k_1 ∈ rg (nm (sj c k n)), It 1 (XX c k) fun x => It (-1) 1 …) ≤ trs (sj c k n)
    suffices ∀ j, ∃ Q, FR (l^3*(2*π*It 1 (XX c k) fun x => It (-1) 1 fun y => ow c k (x+y)*((x^2-y^2)*N j x y^2))) Q ∧ ∀ f : Space → ℝ, Continuous f → Q f = (l^3)^2*J3 (XX c k) (fun x y t => bsum (sj c k n) (MM (sj c k n) j) x y*(cas n t*(χ (Φ x y t)*f (Φ x y t))))^2 by
      --> this : ∀ (j : ℕ), ∃ Q, FR (l ^ 3 * (2 * π * It 1 (XX c k) fun x => It (-1) 1 fun y => ow c k (x + y) * ((x ^ 2 - y ^ 2) * N j x y ^ 2))) Q ∧ ∀ (f : Space → ℝ), Continuous f → Q f = (l ^ 3) ^ 2 * (J3 (XX c k) fun x y t => bsum (sj c k n) (MM (sj c k n) j) x y * (cas n t * (χ (Φ x y t) * f (Φ x y t)))) ^ 2
      choose Q a b using this
      --> Q : ℕ → (Space → ℝ) → ℝ
      --> a : ∀ (j : ℕ), FR (l ^ 3 * (2 * π * It 1 (XX c k) fun x => It (-1) 1 fun y => ow c k (x + y) * ((x ^ 2 - y ^ 2) * N j x y ^ 2))) (Q j)
      --> b : ∀ (j : ℕ) (f : Space → ℝ), Continuous f → Q j f = (l ^ 3) ^ 2 * (J3 (XX c k) fun x y t => bsum (sj c k n) (MM (sj c k n) j) x y * (cas n t * (χ (Φ x y t) * f (Φ x y t)))) ^ 2
      exact ⟨_,(FR.sum (rg (nm (sj c k n))) a).le (by simp only [← Finset.mul_sum]; gcongr),fun f h => by simp only [b _ f h,Finset.mul_sum]⟩
    intro j
    --> j : ℕ
    have nN := nN j; have eN := eN j; generalize N j = N at nN eN ⊢
    --> nN✝ : ∀ (k : ℕ), Nice fun z => N✝ k z.1 z.2
    --> eN✝ : ∀ (k_1 : ℕ) (x y : ℝ), y ∈ Ioo (-1) 1 → (x ^ 2 - y ^ 2) * N✝ k_1 x y = bsum (sj c k n) (MM (sj c k n) k_1) x y
    --> tN : (∑ k_1 ∈ rg (nm (sj c k n)), It 1 (XX c k) fun x => It (-1) 1 fun y => (fun x y => ow c k (x + y) * ((x ^ 2 - y ^ 2) * N✝ k_1 x y ^ 2)) x y) ≤ trs (sj c k n)
    --> N : ℝ → ℝ → ℝ;  nN : Nice fun z => N z.1 z.2
    --> eN : ∀ (x y : ℝ), y ∈ Ioo (-1) 1 → (x ^ 2 - y ^ 2) * N x y = bsum (sj c k n) (MM (sj c k n) j) x y
    --> ⊢ ∃ Q, FR (l ^ 3 * (2 * π * It 1 (XX c k) fun x => It (-1) 1 fun y => ow c k (x + y) * ((x ^ 2 - y ^ 2) * N x y ^ 2))) Q ∧ …
    obtain ⟨v,hv⟩ : ∃ v : Space → ℝ, ∀ x ∈ Ioo 1 (XX c k), ∀ y ∈ Ioo (-1) 1, ∀ t ∈ Ioo (-π) π, v (Φ x y t) = N x y*cas n t*χ (Φ x y t) :=
      ⟨Function.extend _ (fun z : box (XX c k) => N z.1.1 z.1.2.1*cas n z.1.2.2*χ (Φ z.1.1 z.1.2.1 z.1.2.2)) 0, fun x a y b t d => by
        --> x : ℝ;  a : x ∈ Ioo 1 (XX c k);  y : ℝ;  b : y ∈ Ioo (-1) 1;  t : ℝ;  d : t ∈ Ioo (-π) π
        --> ⊢ Function.extend ?m.1607 (fun z => N (↑z).1 (↑z).2.1 * cas n (↑z).2.2 * χ (Φ (↑z).1 (↑z).2.1 (↑z).2.2)) 0 (Φ x y t) = N x y * cas n t * χ (Φ x y t)
        conv_lhs => rw [hΦ]
        --> ⊢ Function.extend ?m.1607 … 0 (Ψ (P0 l x y t)) = N x y * cas n t * χ (Φ x y t)
        exact (Ψ.injective.comp (Pinj hl (X:=XX c k)).injective).extend_apply _ _ ⟨(x,y,t),a,b,d⟩⟩
    have a := cov v _ (fun x a y b t d => by rw [hv x a y b t d]) (by fun_prop)
    --> a : Integrable (S.indicator v) volume ∧ ∫ (x : Space), S.indicator v x = l ^ 3 * J3 (XX c k) fun x y t => (x ^ 2 - y ^ 2) * (N x y * cas n t * χ (Φ x y t))
    have b := cov (fun x => v x^2) _ (fun x a y b t d => by rw [hv x a y b t d]) (by fun_prop)
    --> b : Integrable (S.indicator fun x => v x ^ 2) volume ∧ ∫ (x : Space), S.indicator (fun x => v x ^ 2) x = l ^ 3 * J3 (XX c k) fun x y t => (x ^ 2 - y ^ 2) * (N x y * cas n t * χ (Φ x y t)) ^ 2
    have e : (fun x => S.indicator v x^2) = S.indicator fun x => v x^2 := by ext x; /-> x : Space  ⊢ S.indicator v x ^ 2 = S.indicator (fun x => v x ^ 2) x -/ by_cases h : x ∈ S <;> simp [h]
    refine ⟨_,(FR.one _ a.1 (e ▸ b.1)).le ?_,fun f cf => ?_⟩
    --> ⊢ ∫ (x : Space), S.indicator v x ^ 2 ≤ l ^ 3 * …
    · rw [e,b.2]; gcongr; simp only [← It_mul,J3]
      --> ⊢ (It 1 (XX c k) fun x => It (-1) 1 fun y => It (-π) π fun t => (x ^ 2 - y ^ 2) * (N x y * cas n t * χ (Φ x y t)) ^ 2) ≤ It 1 (XX c k) fun x => It (-1) 1 fun x_1 => 2 * π * (ow c k (x + x_1) * ((x ^ 2 - x_1 ^ 2) * N x x_1 ^ 2))
      refine It_le fun x hx => It_le fun y hy => ?_
      --> x : ℝ;  hx : x ∈ Ioo 1 (XX c k);  y : ℝ;  hy : y ∈ Ioo (-1) 1
      --> ⊢ (It (-π) π …) ≤ 2 * π * (ow c k (x + y) * ((x ^ 2 - y ^ 2) * N x y ^ 2))
      rw [mul_comm (2*π),← cas_sq n,← It_mul]
      --> ⊢ … ≤ It (-π) π fun x_1 => ow c k (x + y) * ((x ^ 2 - y ^ 2) * N x y ^ 2) * cas n x_1 ^ 2
      refine It_le fun t _ => ?_
      --> t : ℝ;  x✝ : t ∈ Ioo (-π) π  ⊢ … ≤ … * cas n t ^ 2
      have := hχ (Φ x y t)
      --> this : χ (Φ x y t) ^ 2 ≤ ow c k (‖Φ x y t - A‖ / l)
      rw [hΦ,rA,(rrP t hl hx.1 hy).1,mul_div_cancel_left₀ _ hl.ne',← hΦ] at this
      --> this : χ (Φ x y t) ^ 2 ≤ ow c k (x + y)
      have w : 0 < x^2-y^2 := by nlinarith only [hx.1,hy.1,hy.2]
      linear_combination ((x^2-y^2)*N x y^2*cas n t^2)*this
    --> f : Space → ℝ;  cf : Continuous f  ⊢ (∫ (x : Space), S.indicator v x * f x) ^ 2 = …
    · simp only [← indicator_mul_left]; rw [← mul_pow]; congr 1
      --> ⊢ ∫ (x : Space), S.indicator (fun j => v j * f j) x = l ^ 3 * J3 (XX c k) …
      exact (cov _ _ (fun x a y b t d => by rw [hv x a y b t d,← eN x y b]; ring) (by fun_prop)).2
  choose Q q1 q2 using T
  --> Q : ℤ → (Space → ℝ) → ℝ;  q1 : ∀ (n : ℤ), FR (l ^ 3 * (2 * π * trs (sj c k n))) (Q n)
  --> q2 : ∀ (n : ℤ) (f : Space → ℝ), Continuous f → Q n f = (l ^ 3) ^ 2 * ∑ j ∈ rg (nm (sj c k n)), (J3 (XX c k) fun x y t => bsum (sj c k n) (MM (sj c k n) j) x y * (cas n t * (χ (Φ x y t) * f (Φ x y t)))) ^ 2
  refine ⟨_,((FR.sum (Finset.Icc (-(nmo c k:ℤ)) (nmo c k)) q1).mul (c:=1/(2*π*l^5)) (by positivity)).le (le_of_eq ?_),fun f T => ?_⟩
  --> ⊢ 1 / (2 * π * l ^ 5) * ∑ i ∈ Finset.Icc (-↑(nmo c k)) ↑(nmo c k), l ^ 3 * (2 * π * trs (sj c k i)) = TJ c k / l ^ 2
  · have : ∀ M ≤ nmo c k, ∑ n ∈ Finset.Icc (-(M:ℤ)) M, trs (sj c k n) = trs (sid c k 0)+2*∑ m ∈ rg M, trs (sid c k (m+1)) := by
      intro M h; induction M with
      --> h : 0 ≤ nmo c k
      --> ⊢ ∑ n ∈ Finset.Icc (-↑0) ↑0, trs (sj c k n) = trs (sid c k 0) + 2 * ∑ m ∈ rg 0, trs (sid c k (m + 1))
      | zero => simp [sj]
      | succ M i =>
        --> M : ℕ
        --> i : M ≤ nmo c k → ∑ n ∈ Finset.Icc (-↑M) ↑M, trs (sj c k n) = trs (sid c k 0) + 2 * ∑ m ∈ rg M, trs (sid c k (m + 1))
        --> h : M + 1 ≤ nmo c k
        --> ⊢ ∑ n ∈ Finset.Icc (-↑(M + 1)) ↑(M + 1), trs (sj c k n) = trs (sid c k 0) + 2 * ∑ m ∈ rg (M + 1), trs (sid c k (m + 1))
        rw [show Finset.Icc (-((M+1:ℕ):ℤ)) (M+1:ℕ) = insert (-((M+1:ℕ):ℤ)) (insert ((M+1:ℕ):ℤ) (Finset.Icc (-(M:ℤ)) M)) by ext; simp; omega, Finset.sum_insert (by simp; omega),Finset.sum_insert (by simp),i (by omega),Finset.sum_range_succ]
        --> ⊢ trs (sj c k (-↑(M + 1))) + (trs (sj c k ↑(M + 1)) + (trs (sid c k 0) + 2 * ∑ m ∈ rg M, trs (sid c k (m + 1)))) = trs (sid c k 0) + 2 * (∑ x ∈ rg M, trs (sid c k (x + 1)) + trs (sid c k (M + 1)))
        simp only [sj,Int.natAbs_neg,Int.natAbs_natCast,min_eq_left h]; /-> ⊢ trs (sid c k (M + 1)) + (trs (sid c k (M + 1)) + …) = trs (sid c k 0) + 2 * (∑ m ∈ rg M, trs (sid c k (m + 1)) + trs (sid c k (M + 1))) -/ ring
    simp only [← Finset.mul_sum,this _ le_rfl,TJ]; /-> ⊢ 1 / (2 * π * l ^ 5) * (l ^ 3 * (2 * π * (trs (sid c k 0) + 2 * ∑ m ∈ rg (nmo c k), trs (sid c k (m + 1))))) = (trs (sid c k 0) + 2 * ∑ m ∈ rg (nmo c k), trs (sid c k (m + 1))) / l ^ 2 -/ field_simp
  --> f : Space → ℝ;  T : Test f
  --> ⊢ ∃ g, Integrable g volume ∧ (∀ᵐ (x : Space), … x * (χ x * f x) ^ 2 ≤ g x) ∧ ∫ (x : Space), g x ≤ (1 * Kin fun x => χ x * f x) + 1 / (2 * π * l ^ 5) * ∑ i ∈ Finset.Icc (-↑(nmo c k)) ↑(nmo c k), Q i f
  simp only [q2 _ f T.1.continuous,← Finset.mul_sum]
  --> ⊢ ∃ g, Integrable g volume ∧ (∀ᵐ (x : Space), … * (χ x * f x) ^ 2 ≤ g x) ∧ ∫ (x : Space), g x ≤ (1 * Kin fun x => χ x * f x) + 1 / (2 * π * l ^ 5) * ((l ^ 3) ^ 2 * ∑ i ∈ Finset.Icc (-↑(nmo c k)) ↑(nmo c k), ∑ j ∈ rg (nm (sj c k i)), (J3 (XX c k) fun x y t => bsum (sj c k i) (MM (sj c k i) j) x y * (cas i t * (χ (Φ x y t) * f (Φ x y t)))) ^ 2)
  have T := T.mul cχ
  --> T : Test fun x => χ x * f x
  obtain ⟨u,hu⟩ : ∃ u : Space → ℝ, ∀ x, χ x*f x = u x := ⟨_,fun _ => rfl⟩
  simp only [hu] at T ⊢
  --> T : Test fun x => u x
  --> ⊢ ∃ g, Integrable g volume ∧ (∀ᵐ (x : Space), … * u x ^ 2 ≤ g x) ∧ ∫ (x : Space), g x ≤ (1 * Kin fun x => u x) + 1 / (2 * π * l ^ 5) * ((l ^ 3) ^ 2 * ∑ x ∈ Finset.Icc (-↑(nmo c k)) ↑(nmo c k), ∑ x_1 ∈ rg (nm (sj c k x)), (J3 (XX c k) fun x_2 y t => bsum (sj c k x) (MM (sj c k x) x_1) x_2 y * (cas x t * u (Φ x_2 y t))) ^ 2)
  have cu : Continuous u := T.1.continuous
  have cD : Continuous (fderiv ℝ u) := T.1.continuous_fderiv one_ne_zero
  have du (v) := (T.1.differentiable one_ne_zero (Ψ v)).hasFDerivAt.comp v (dΨ v)
  --> du : ∀ (v : Fin 3 → ℝ), HasFDerivAt ((fun x => u x) ∘ ⇑Ψ) (fderiv ℝ (fun x => u x) (Ψ v) ∘SL L) v
  have C (V : R3 → Fin 3 → ℝ) (h : Continuous V) : Continuous fun z : R3 => fderiv ℝ u (Φ z.1 z.2.1 z.2.2) (L (V z)) := (cD.comp cΦ).clm_apply (L.continuous.comp h)
  have C1 := C (fun z => D1 l z.1 z.2.1 z.2.2) (by unfold D1; /-> ⊢ Continuous fun z => ![l * (√(aw 1 z.1) * z.2.1), l * (z.1 * √(aw 0 z.2.1) * cos z.2.2), l * (z.1 * √(aw 0 z.2.1) * sin z.2.2)] -/ fun_prop)
  --> C1 : Continuous fun z => (fderiv ℝ u (Φ z.1 z.2.1 z.2.2)) (L (D1 l z.1 z.2.1 z.2.2))
  have C2 := C (fun z => D2 l z.1 z.2.1 z.2.2) (by unfold D2; /-> ⊢ Continuous fun z => ![l * (z.1 * √(aw 0 z.2.1)), -l * (√(aw 1 z.1) * z.2.1 * cos z.2.2), -l * (√(aw 1 z.1) * z.2.1 * sin z.2.2)] -/ fun_prop)
  --> C2 : Continuous fun z => (fderiv ℝ u (Φ z.1 z.2.1 z.2.2)) (L (D2 l z.1 z.2.1 z.2.2))
  have C3 := C (fun z => D3 l z.2.2) (by unfold D3; /-> ⊢ Continuous fun z => ![0, -l * sin z.2.2, l * cos z.2.2] -/ fun_prop)
  --> C3 : Continuous fun z => (fderiv ℝ u (Φ z.1 z.2.1 z.2.2)) (L (D3 l z.2.2))
  have M := allm F hc hk (fun x y t => u (Φ x y t)) (fun x y t => fderiv ℝ u (Φ x y t) (L (D1 l x y t))) (fun x y t => fderiv ℝ u (Φ x y t) (L (D2 l x y t))) (fun x y t => fderiv ℝ u (Φ x y t) (L (D3 l t))) (by fun_prop) C1 C2 C3
    (fun y t x h => by simp only [hΦ]; /-> y t x : ℝ;  h : x ∈ Ioo 1 (XX c k)  ⊢ HasDerivAt (fun x => u (Ψ (P0 l x y t))) ((fderiv ℝ u (Ψ (P0 l x y t))) (L (D1 l x y t)) / √(aw 1 x)) x -/ exact ((du _).comp_hasDerivAt x (dP1 l y t h.1)).congr_deriv (by simp; /-> ⊢ (√(aw 1 x))⁻¹ * (fderiv ℝ (fun x => u x) (Ψ (P0 l x y t))) (L (D1 l x y t)) = … / √(aw 1 x) -/ ring))
    (fun x t y h => by simp only [hΦ]; /-> x t y : ℝ;  h : y ∈ Ioo (-1) 1  ⊢ HasDerivAt (fun y => u (Ψ (P0 l x y t))) ((fderiv ℝ u (Ψ (P0 l x y t))) (L (D2 l x y t)) / √(aw 0 y)) y -/ exact ((du _).comp_hasDerivAt y (dP2 l x t h)).congr_deriv (by simp; /-> ⊢ (√(aw 0 y))⁻¹ * (fderiv ℝ (fun x => u x) (Ψ (P0 l x y t))) (L (D2 l x y t)) = … / √(aw 0 y) -/ ring))
    (fun x y t => by simp only [hΦ]; exact ((du _).comp_hasDerivAt t (dP3 l x y t)).congr_deriv (by simp)) (by simp [hΦ,P0])
  have K := cov (fun x => l^2*‖fderiv ℝ u x‖^2) (fun x y t => fderiv ℝ u (Φ x y t) (L (D1 l x y t))^2+fderiv ℝ u (Φ x y t) (L (D2 l x y t))^2+√(aw 0 y)^2*fderiv ℝ u (Φ x y t) (L (D3 l t))^2+√(aw 1 x)^2*fderiv ℝ u (Φ x y t) (L (D3 l t))^2) (fun x hx y hy t _ => by
    --> x : ℝ;  hx : x ∈ Ioo 1 (XX c k);  y : ℝ;  hy : y ∈ Ioo (-1) 1;  t : ℝ;  x✝ : t ∈ Ioo (-π) π
    --> ⊢ (x ^ 2 - y ^ 2) * (l ^ 2 * ‖fderiv ℝ u (Φ x y t)‖ ^ 2) = (fderiv ℝ u (Φ x y t)) (L (D1 l x y t)) ^ 2 + (fderiv ℝ u (Φ x y t)) (L (D2 l x y t)) ^ 2 + √(aw 0 y) ^ 2 * (fderiv ℝ u (Φ x y t)) (L (D3 l t)) ^ 2 + √(aw 1 x) ^ 2 * (fderiv ℝ u (Φ x y t)) (L (D3 l t)) ^ 2
    obtain ⟨a,b,d,e1,e2⟩ := fr (fderiv ℝ u (Φ x y t))
    --> a b d : ℝ;  e1 : ‖fderiv ℝ u (Φ x y t)‖ ^ 2 = a ^ 2 + b ^ 2 + d ^ 2
    --> e2 : ∀ (v : Fin 3 → ℝ), (fderiv ℝ u (Φ x y t)) (L v) = v 0 * a + v 1 * b + v 2 * d
    simp [e1,e2,D1,D2,D3]; ring_nf; simp only [(s1p hx.1).2.1,(s2p hy).2.1,sin_sq]; ring) (Continuous.nice ((((C1.pow 2).add (C2.pow 2)).add (.mul (by fun_prop) (C3.pow 2))).add (.mul (by fun_prop) (C3.pow 2))))
  --> K : Integrable (S.indicator fun x => l ^ 2 * ‖fderiv ℝ u x‖ ^ 2) volume ∧ ∫ (x : Space), S.indicator (fun x => l ^ 2 * ‖fderiv ℝ u x‖ ^ 2) x = l ^ 3 * J3 (XX c k) fun x y t => (fderiv ℝ u (Φ x y t)) (L (D1 l x y t)) ^ 2 + (fderiv ℝ u (Φ x y t)) (L (D2 l x y t)) ^ 2 + √(aw 0 y) ^ 2 * (fderiv ℝ u (Φ x y t)) (L (D3 l t)) ^ 2 + √(aw 1 x) ^ 2 * (fderiv ℝ u (Φ x y t)) (L (D3 l t)) ^ 2
  have K' := integral_mono K.1 (T.k.const_mul (l^2)) (indicator_le_self' fun _ _ => by positivity)
  --> K' : ∫ (x : Space), S.indicator (fun x => l ^ 2 * ‖fderiv ℝ u x‖ ^ 2) x ≤ ∫ (x : Space), l ^ 2 * ‖fderiv ℝ (fun x => u x) x‖ ^ 2
  rw [K.2,integral_const_mul] at K'
  --> K' : (l ^ 3 * J3 (XX c k) fun x y t => (fderiv ℝ u (Φ x y t)) (L (D1 l x y t)) ^ 2 + (fderiv ℝ u (Φ x y t)) (L (D2 l x y t)) ^ 2 + √(aw 0 y) ^ 2 * (fderiv ℝ u (Φ x y t)) (L (D3 l t)) ^ 2 + √(aw 1 x) ^ 2 * (fderiv ℝ u (Φ x y t)) (L (D3 l t)) ^ 2) ≤ l ^ 2 * ∫ (a : Space), ‖fderiv ℝ (fun x => u x) a‖ ^ 2
  have V := cov (fun x => UU c k (‖x-A‖/l) (‖x-B‖/l)/(‖x-A‖*‖x-B‖)*u x^2) (fun x y t => UU c k (x+y) (x-y)*u (Φ x y t)^2/l^2) (fun x hx y hy t _ => by
    --> x : ℝ;  hx : x ∈ Ioo 1 (XX c k);  y : ℝ;  hy : y ∈ Ioo (-1) 1;  t : ℝ;  x✝ : t ∈ Ioo (-π) π
    --> ⊢ (x ^ 2 - y ^ 2) * (UU c k (‖Φ x y t - A‖ / l) (‖Φ x y t - B‖ / l) / (‖Φ x y t - A‖ * ‖Φ x y t - B‖) * u (Φ x y t) ^ 2) = UU c k (x + y) (x - y) * u (Φ x y t) ^ 2 / l ^ 2
    have : 0 < x+y := by linarith only [hx.1,hy.1]
    have : 0 < x-y := by linarith only [hx.1,hy.2]
    simp only [hΦ,rA,rB,rrP t hl hx.1 hy,mul_div_cancel_left₀ _ hl.ne']; field_simp; ring) (by fun_prop)
  --> V : Integrable (S.indicator fun x => UU c k (‖x - A‖ / l) (‖x - B‖ / l) / (‖x - A‖ * ‖x - B‖) * u x ^ 2) volume ∧ ∫ (x : Space), S.indicator (fun x => UU c k (‖x - A‖ / l) (‖x - B‖ / l) / (‖x - A‖ * ‖x - B‖) * u x ^ 2) x = l ^ 3 * J3 (XX c k) fun x y t => UU c k (x + y) (x - y) * u (Φ x y t) ^ 2 / l ^ 2
  refine ⟨_,V.1,?_,?_⟩
  --> ⊢ ∀ᵐ (x : Space), … ≤ S.indicator (fun x => UU c k (‖x - A‖ / l) (‖x - B‖ / l) / (‖x - A‖ * ‖x - B‖) * u x ^ 2) x
  · filter_upwards [mp.symm.quasiMeasurePreserving.ae out] with x o
    --> x : Space
    --> o : Ψ.symm x ∉ S0 → l * (XX c k - 1) ≤ rr l (Ψ.symm x) ∧ l * (XX c k - 1) ≤ rr (-l) (Ψ.symm x)
    by_cases h : x ∈ S
    --> h : x ∈ S
    · rw [indicator_of_mem h]
    --> h : x ∉ S
    have o := o h
    --> o : l * (XX c k - 1) ≤ rr l (Ψ.symm x) ∧ l * (XX c k - 1) ≤ rr (-l) (Ψ.symm x)
    rw [← rA,← rB,Ψ.apply_symm_apply,← le_div_iff₀' hl,← le_div_iff₀' hl] at o
    --> o : XX c k - 1 ≤ ‖x - A‖ / l ∧ XX c k - 1 ≤ ‖x - B‖ / l
    rw [indicator_of_notMem h]
    --> ⊢ UU c k (‖x - A‖ / l) (‖x - B‖ / l) / (‖x - A‖ * ‖x - B‖) * u x ^ 2 ≤ 0
    exact mul_nonpos_of_nonpos_of_nonneg (div_nonpos_of_nonpos_of_nonneg (outU F hc hk o.1 o.2) (by positivity)) (sq_nonneg _)
  --> ⊢ ∫ (x : Space), S.indicator (fun x => …) x ≤ …
  rw [V.2]; simp only [J3,It_div,Kin] at M K' ⊢
  --> K' : (l ^ 3 * It 1 (XX c k) fun x => It (-1) 1 fun y => It (-π) π fun t => …) ≤ …
  --> ⊢ l ^ 3 * ((It 1 (XX c k) fun x => It (-1) 1 fun x_1 => It (-π) π fun x_2 => UU c k (x + x_1) (x - x_1) * u (Φ x x_1 x_2) ^ 2) / l ^ 2) ≤ (1 * ∫ (x : Space), ‖fderiv ℝ (fun x => u x) x‖ ^ 2) + 1 / (2 * π * l ^ 5) * ((l ^ 3) ^ 2 * ∑ x ∈ Finset.Icc (-↑(nmo c k)) ↑(nmo c k), ∑ x_1 ∈ rg (nm (sj c k x)), (It 1 (XX c k) fun x_2 => It (-1) 1 fun y => It (-π) π fun t => …) ^ 2)
  refine (fun (a b s K : ℝ) (M : 2*π*a ≤ 2*π*b+s) (K' : l^3*b ≤ l^2*K) => (?_ : l^3*(a/l^2) ≤ 1*K+1/(2*π*l^5)*((l^3)^2*s))) _ _ _ _ M K'
  --> a b s K : ℝ;  M : 2 * π * a ≤ 2 * π * b + s;  K' : l ^ 3 * b ≤ l ^ 2 * K
  --> ⊢ l ^ 3 * (a / l ^ 2) ≤ 1 * K + 1 / (2 * π * l ^ 5) * ((l ^ 3) ^ 2 * s)
  have K' : l*b ≤ K := le_of_mul_le_mul_left (by linarith only [K']) (pow_pos hl 2)
  field_simp; /-> ⊢ l * a * 2 * π ≤ K * 2 * π + l * s -/ linear_combination l*M+(2*π)*K'
end
structure HI {X : Type} [MeasureSpace X] (f : X → ℝ) (v : ℝ) : Prop where
  i : Integrable f
  e : ∫ x, f x = v
section
variable {X : Type} [MeasureSpace X] {f g : X → ℝ} {a b : ℝ}
lemma HI.add (h : HI f a) (k : HI g b) : HI (fun x => f x+g x) (a+b) := ⟨h.i.add k.i,by rw [integral_add h.i k.i,h.e,k.e]⟩
lemma HI.sub (h : HI f a) (k : HI g b) : HI (fun x => f x-g x) (a-b) := ⟨h.i.sub k.i,by rw [integral_sub h.i k.i,h.e,k.e]⟩
lemma HI.mul (h : HI f a) (c : ℝ) : HI (fun x => c*f x) (c*a) := ⟨h.i.const_mul c,by rw [integral_const_mul,h.e]⟩
lemma HI.sum {ι : Type} {s : Finset ι} {f : ι → X → ℝ} {a : ι → ℝ} (h : ∀ i ∈ s, HI (f i) (a i)) : HI (fun x => ∑ i ∈ s, f i x) (∑ i ∈ s, a i) := …  -- left out, as it's much like another proof
lemma HI.to (h : HI f a) (e : ∀ x, g x = f x) (k : b = a) : HI g b := by rwa [funext e,k]
lemma HI.of (e : ∫ x, f x = a) (h : 0 < a) : HI f a := ⟨.of_integral_ne_zero (e ▸ h.ne'),e⟩
lemma HI.pos (h : HI f a) (k : ∀ x, 0 ≤ f x) : 0 ≤ a := h.e ▸ integral_nonneg k
end
lemma HI.sh {f : Space → ℝ} {v} (h : HI f v) (a : Space) : HI (fun x => f (x-a)) v := ⟨h.i.comp_sub_right a,by rw [integral_sub_right_eq_self,h.e]⟩
lemma tonelli {X Y : Type} [MeasurableSpace X] [MeasureSpace Y] [SFinite (volume : Measure Y)] {μ : Measure X} {f : X → Y → ℝ} {g : X → ℝ} (m : Measurable fun z : X×Y => f z.1 z.2) (p : ∀ x y, 0 ≤ f x y) (h : ∀ᵐ x ∂μ, HI (f x) (g x)) (k : Integrable g μ) :
    Integrable (fun z : X×Y => f z.1 z.2) (μ.prod volume) :=
  (integrable_prod_iff m.aestronglyMeasurable).2 ⟨h.mono fun _ h => h.i,k.congr (h.mono fun x h => by simp only [norm_of_nonneg (p _ _),h.e])⟩
def ga (s : ℝ) (x : Space) := exp (-‖x‖^2/s)/√(π*s)^3
lemma ga0 (s x) : 0 ≤ ga s x := by unfold ga; /-> ⊢ 0 ≤ rexp (-‖x‖ ^ 2 / s) / √(π * s) ^ 3 -/ positivity
@[fun_prop] lemma ga_c (s) : Continuous (ga s) := by unfold ga; /-> ⊢ Continuous fun x => rexp (-‖x‖ ^ 2 / s) / √(π * s) ^ 3 -/ fun_prop
lemma ga_i {s} (h : 0 < s) : HI (ga s) 1 := by
  refine .of ?_ one_pos
  --> ⊢ ∫ (x : Space), ga s x = 1
  have := GaussianFourier.integral_rexp_neg_mul_sq_norm (V:=Space) (inv_pos.2 h)
  --> this : ∫ (v : Space), rexp (-s⁻¹ * ‖v‖ ^ 2) = (π / s⁻¹) ^ (↑(Module.finrank ℝ Space) / 2)
  simp only [ga,integral_div,show ∀ a : ℝ, -a/s = -s⁻¹*a from fun _ => by ring,this]
  --> ⊢ (π / s⁻¹) ^ (↑(Module.finrank ℝ Space) / 2) / √(π * s) ^ 3 = 1
  rw [div_eq_one_iff_eq (by positivity),rpow_div_two_eq_sqrt _ (by positivity)]; /-> ⊢ √(π / s⁻¹) ^ ↑(Module.finrank ℝ Space) = √(π * s) ^ 3 -/ simp
lemma nsq (x : Space) : ‖x‖^2 = x 0^2+x 1^2+x 2^2 := by simp [EuclideanSpace.norm_sq_eq,Fin.sum_univ_three]
def mid (s t : ℝ) (a b : Space) := (s+t)⁻¹ • (t•a+s•b)
lemma ga_m {s t} (h : 0 < s) (k : 0 < t) (a b x) : ga s (x-a)*ga t (x-b) = ga (s+t) (a-b)*ga (s*t/(s+t)) (x-mid s t a b) := by
  simp only [ga,div_mul_div_comm,← exp_add,← mul_pow]; congr 2
  --> ⊢ -‖x - a‖ ^ 2 / s + -‖x - b‖ ^ 2 / t = -‖a - b‖ ^ 2 / (s + t) + -‖x - mid s t a b‖ ^ 2 / (s * t / (s + t))
  · simp [nsq,mid]; field_simp; ring
  --> ⊢ √(π * s) * √(π * t) = √(π * (s + t)) * √(π * (s * t / (s + t)))
  · rw [← sqrt_mul (by positivity),← sqrt_mul (by positivity)]; congr 1; /-> ⊢ π * s * (π * t) = π * (s + t) * (π * (s * t / (s + t))) -/ field_simp
lemma ga_v {s t} (h : 0 < s) (k : 0 < t) (a b) : HI (fun x => ga s (x-a)*ga t (x-b)) (ga (s+t) (a-b)) :=
  (((ga_i (by positivity)).sh _).mul _).to (ga_m h k a b) (mul_one _).symm
def Co (t : ℝ) (x : Space) := ∫ u in Ioi 0, π*ga (t+u) x
lemma Co_s {t} (h : 0 ≤ t) (x) : Co t x = 2/√π*∫ v in {v | 0<v ∧ t*v^2<1}, exp (-‖x‖^2*v^2) := by
  have m : MeasurableSet {v : ℝ | 0<v ∧ t*v^2<1} := by measurability
  have e : Ioi 0 = (fun v : ℝ => (v^2)⁻¹-t) '' {v | 0<v ∧ t*v^2<1} := by
    ext u; constructor
    --> u : ℝ  ⊢ u ∈ Ioi 0 → u ∈ (fun v => (v ^ 2)⁻¹ - t) '' {v | 0 < v ∧ t * v ^ 2 < 1}
    · intro (k : 0 < u)
      --> k : 0 < u
      have : √(t+u)⁻¹^2 = (t+u)⁻¹ := sq_sqrt (by positivity)
      exact ⟨√(t+u)⁻¹,⟨by positivity,by rw [this]; field_simp; linarith⟩,by simp only [this]; /-> ⊢ (t + u)⁻¹⁻¹ - t = u -/ simp⟩
    --> u : ℝ  ⊢ u ∈ (fun v => (v ^ 2)⁻¹ - t) '' {v | 0 < v ∧ t * v ^ 2 < 1} → u ∈ Ioi 0
    · rintro ⟨v,⟨a,b⟩,rfl⟩; rw [mem_Ioi,sub_pos]; field_simp; /-> v : ℝ;  a : 0 < v;  b : t * v ^ 2 < 1  ⊢ t * v ^ 2 < 1 -/ linarith
  rw [Co,e,integral_image_eq_integral_abs_deriv_smul (f:=fun v : ℝ => (v^2)⁻¹-t) (f':=fun v => -(2/v^3)) m (fun v k => ?_) (fun a k b j e => ?_),← integral_const_mul]
  --> ⊢ ∫ (x_1 : ℝ) in {v | 0 < v ∧ t * v ^ 2 < 1}, |(-(2 / x_1 ^ 3))| • (π * ga (t + ((x_1 ^ 2)⁻¹ - t)) x) = ∫ (a : ℝ) in {v | 0 < v ∧ t * v ^ 2 < 1}, 2 / √π * rexp (-‖x‖ ^ 2 * a ^ 2)
  · refine setIntegral_congr_fun m fun v ⟨k,_⟩ => ?_
    --> v : ℝ;  x✝ : v ∈ {v | 0 < v ∧ t * v ^ 2 < 1};  k : 0 < v;  right✝ : t * v ^ 2 < 1
    --> ⊢ |(-(2 / v ^ 3))| • (π * ga (t + ((v ^ 2)⁻¹ - t)) x) = 2 / √π * rexp (-‖x‖ ^ 2 * v ^ 2)
    rw [abs_neg,abs_of_pos (by positivity),add_sub_cancel,ga,sqrt_mul pi_pos.le,sqrt_inv,sqrt_sq k.le,smul_eq_mul]; field_simp; /-> ⊢ π = √π ^ 2 -/ rw [sq_sqrt pi_pos.le]
  --> v : ℝ;  k : v ∈ {v | 0 < v ∧ t * v ^ 2 < 1}
  --> ⊢ HasDerivWithinAt (fun v => (v ^ 2)⁻¹ - t) (-(2 / v ^ 3)) {v | 0 < v ∧ t * v ^ 2 < 1} v
  · have := k.1
    --> this : 0 < v
    exact ((((hasDerivAt_pow 2 v).inv (by positivity)).sub_const t).congr_deriv (by simp; field_simp)).hasDerivWithinAt
  --> a : ℝ;  k : a ∈ {v | 0 < v ∧ t * v ^ 2 < 1};  b : ℝ;  j : b ∈ {v | 0 < v ∧ t * v ^ 2 < 1}
  --> e : (fun v => (v ^ 2)⁻¹ - t) a = (fun v => (v ^ 2)⁻¹ - t) b  ⊢ a = b
  · simpa [sq_eq_sq₀ k.1.le j.1.le] using e
lemma Co_0 (x) : Co 0 x = 1/‖x‖ := by
  rw [Co_s le_rfl,show {v : ℝ | 0<v ∧ 0*v^2<1} = Ioi 0 by ext; simp,integral_gaussian_Ioi,sqrt_div pi_pos.le,sqrt_sq (norm_nonneg _)]; /-> ⊢ 2 / √π * (√π / ‖x‖ / 2) = 1 / ‖x‖ -/ field_simp
lemma Co_t {t} (h : 0 < t) (x) : Co t x = 2/√π*∫ v in 0..1/√t, exp (-‖x‖^2*v^2) := by
  rw [Co_s h.le,← It_iv (by positivity),It]; congr 3; ext v
  --> v : ℝ  ⊢ v ∈ {v | 0 < v ∧ t * v ^ 2 < 1} ↔ v ∈ Ioo 0 (1 / √t)
  refine and_congr_right fun k => ?_
  --> k : 0 < v  ⊢ t * v ^ 2 < 1 ↔ v < 1 / √t
  rw [lt_div_iff₀' (by positivity),← sq_lt_one_iff₀ (a:=√t*v) (by positivity),mul_pow,sq_sqrt h.le]
lemma Co_e {t x} (h : 0 < t) (k : 0 < ‖x‖) : Co t x = erf (‖x‖/√t)/‖x‖ := by
  have := intervalIntegral.integral_comp_mul_left (a:=0) (b:=1/√t) (fun v => exp (-v^2)) k.ne'
  --> this : ∫ (x_1 : ℝ) in 0..1 / √t, rexp (-(‖x‖ * x_1) ^ 2) = ‖x‖⁻¹ • ∫ (x : ℝ) in ‖x‖ * 0..‖x‖ * (1 / √t), rexp (-x ^ 2)
  simp only [mul_pow,mul_zero,mul_one_div,smul_eq_mul] at this
  --> this : ∫ (x_1 : ℝ) in 0..1 / √t, rexp (-(‖x‖ ^ 2 * x_1 ^ 2)) = ‖x‖⁻¹ * ∫ (x : ℝ) in 0..‖x‖ / √t, rexp (-x ^ 2)
  simp only [Co_t h,neg_mul,this,erf]; ring
lemma Co_b {t} (h : 0 < t) (x) : Co t x = HB t (‖x‖^2) := by
  have := intervalIntegral.integral_comp_div (a:=0) (b:=1) (fun v => exp (-‖x‖^2*v^2)) (sqrt_pos.2 h).ne'
  --> this : ∫ (x_1 : ℝ) in 0..1, rexp (-‖x‖ ^ 2 * (x_1 / √t) ^ 2) = √t • ∫ (x_1 : ℝ) in 0 / √t..1 / √t, rexp (-‖x‖ ^ 2 * x_1 ^ 2)
  have e : boys 0 (‖x‖^2/t) = ∫ v in 0..1, exp (-‖x‖^2*(v/√t)^2) := by unfold boys; congr; ext v; simp [div_pow,h.le]; /-> v : ℝ  ⊢ ‖x‖ ^ 2 / t * v ^ 2 = ‖x‖ ^ 2 * (v ^ 2 / t) -/ ring
  rw [HB,e,this,Co_t h,sqrt_mul pi_pos.le,zero_div,smul_eq_mul]; /-> ⊢ 2 / √π * ∫ (v : ℝ) in 0..1 / √t, rexp (-‖x‖ ^ 2 * v ^ 2) = 2 / (√π * √t) * (√t * ∫ (x_1 : ℝ) in 0..1 / √t, rexp (-‖x‖ ^ 2 * x_1 ^ 2)) -/ field_simp
lemma Co_f {t} (h : 0 < t) (x) : Co t x = HF t (‖x‖^2) := by
  unfold HF; split_ifs with k
  --> k : ‖x‖ ^ 2 < 1e-11  ⊢ Co t x = HB t (‖x‖ ^ 2)
  · exact Co_b h x
  --> k : ¬‖x‖ ^ 2 < 1e-11  ⊢ Co t x = erf (√(‖x‖ ^ 2) / √t) / √(‖x‖ ^ 2)
  · rw [sqrt_sq (norm_nonneg _),Co_e h (by nlinarith [norm_nonneg x])]
lemma Co_z {t} (h : 0 < t) : Co t 0 = 2*(1/√(π*t)) := by simp [Co_b h,HB,boys]; /-> ⊢ 2 / √(π * t) = 2 * (√(π * t))⁻¹ -/ ring
lemma Co_i {t} (h : 0 < t) (x) : IntegrableOn (fun u => π*ga (t+u) x) (Ioi 0) := by
  refine Integrable.of_integral_ne_zero (ne_of_gt ?_)
  --> ⊢ 0 < ∫ (a : ℝ) in Ioi 0, π * ga (t + a) x
  rw [← Co,Co_t h]
  --> ⊢ 0 < 2 / √π * ∫ (v : ℝ) in 0..1 / √t, rexp (-‖x‖ ^ 2 * v ^ 2)
  exact mul_pos (by positivity) (intervalIntegral.intervalIntegral_pos_of_pos (Continuous.intervalIntegrable (by fun_prop) _ _) (fun _ => exp_pos _) (by positivity))
lemma Co_r (t a b) : Co t (a-b) = Co t (b-a) := by simp only [Co,ga,norm_sub_rev a]
lemma erfm {a b} (h : a ≤ b) : erf a ≤ erf b := by
  unfold erf; refine mul_le_mul_of_nonneg_left (sub_nonneg.1 ?_) (by positivity)
  rw [intervalIntegral.integral_interval_sub_left (Continuous.intervalIntegrable (by fun_prop) _ _) (Continuous.intervalIntegrable (by fun_prop) _ _)]
  exact intervalIntegral.integral_nonneg h fun _ _ => (exp_pos _).le
lemma erf1 (a) : erf a ≤ 1 := by
  refine (erfm (le_abs_self a)).trans ?_
  have := setIntegral_mono_set (s:=Ioo 0 |a|) (t:=Ioi 0) (integrable_exp_neg_mul_sq one_pos).integrableOn (.of_forall fun _ => (exp_pos _).le) (Ioo_subset_Ioi_self).eventuallyLE
  rw [integral_gaussian_Ioi] at this; simp only [neg_mul,one_mul,div_one] at this
  rw [erf,← It_iv (abs_nonneg _),It]; grw [this]; apply le_of_eq; field_simp
lemma Co_v {s t} (h : 0 < s) (k : 0 ≤ t) (a b) : HI (fun x => ga s (x-a)*Co t (x-b)) (Co (s+t) (a-b)) := by
  have H : ∀ᵐ u ∂volume.restrict (Ioi 0), HI (fun x => ga s (x-a)*(π*ga (t+u) (x-b))) (π*ga (s+t+u) (a-b)) :=
    ae_restrict_of_forall_mem measurableSet_Ioi fun u (j : 0<u) => ((ga_v h (t:=t+u) (by positivity) a b).mul π).to (fun _ => by ring) (by rw [add_assoc])
  have I := tonelli (by unfold ga; fun_prop) (fun _ _ => by unfold ga; positivity) H (Co_i (by positivity) _)
  --> I : Integrable (fun z => ga s (z.2 - a) * (π * ga (t + z.1) (z.2 - b))) ((volume.restrict (Ioi 0)).prod volume)
  simp only [Co,← integral_const_mul (ga s _)]
  --> ⊢ HI (fun x => ∫ (a_1 : ℝ) in Ioi 0, ga s (x - a) * (π * ga (t + a_1) (x - b))) (∫ (u : ℝ) in Ioi 0, π * ga (s + t + u) (a - b))
  exact ⟨I.integral_prod_right,(integral_integral_swap I).symm.trans (integral_congr_ae (H.mono fun _ h => h.e))⟩
lemma Co_n {s} (h : 0 < s) (a b) : HI (fun x => ga s (x-a)*(1/‖x-b‖)) (Co s (a-b)) := by simpa only [Co_0,add_zero] using Co_v h le_rfl a b
lemma Co_p {ι : Type} [Fintype ι] (q s : ι → ℝ) (a : ι → Space) (h : ∀ i, 0 < s i) : 0 ≤ ∑ i, ∑ j, q i*q j*Co (s i+s j) (a i-a j) := by
  rw [← Fintype.sum_prod_type']; simp only [Co,← integral_const_mul (q _*q _)]
  --> ⊢ 0 ≤ ∑ x, ∫ (a_1 : ℝ) in Ioi 0, q x.1 * q x.2 * (π * ga (s x.1 + s x.2 + a_1) (a x.1 - a x.2))
  rw [← integral_finset_sum _ fun i _ => (Co_i (add_pos (h _) (h _)) _).const_mul _]
  --> ⊢ 0 ≤ ∫ (a_1 : ℝ) in Ioi 0, ∑ i, q i.1 * q i.2 * (π * ga (s i.1 + s i.2 + a_1) (a i.1 - a i.2))
  refine setIntegral_nonneg measurableSet_Ioi fun u (k : 0<u) => ?_
  --> u : ℝ;  k : 0 < u  ⊢ 0 ≤ ∑ i, q i.1 * q i.2 * (π * ga (s i.1 + s i.2 + u) (a i.1 - a i.2))
  rw [Fintype.sum_prod_type]
  --> ⊢ 0 ≤ ∑ x, ∑ y, q (x, y).1 * q (x, y).2 * (π * ga (s (x, y).1 + s (x, y).2 + u) (a (x, y).1 - a (x, y).2))
  have H := (HI.sum (s:=.univ) fun i _ => HI.sum (s:=.univ) fun j _ => (ga_v (add_pos (h i) (half_pos k)) (add_pos (h j) (half_pos k)) (a i) (a j)).mul (q i*q j)).pos fun x => by rw [← sq_lin]; /-> x : Space  ⊢ 0 ≤ (∑ i, q i * ga (s i + u / 2) (x - a i)) ^ 2 -/ positivity
  --> H : 0 ≤ ∑ i, ∑ i_1, q i * q i_1 * ga (s i + u / 2 + (s i_1 + u / 2)) (a i - a i_1)
  refine (mul_nonneg pi_pos.le H).trans_eq ?_
  --> ⊢ π * ∑ i, ∑ i_1, q i * q i_1 * ga (s i + u / 2 + (s i_1 + u / 2)) (a i - a i_1) = …
  simp only [Finset.mul_sum]; congr! 2; /-> x✝¹ : ι;  a✝¹ : x✝¹ ∈ Finset.univ;  x✝ : ι;  a✝ : x✝ ∈ Finset.univ  ⊢ π * (q x✝¹ * q x✝ * ga (s x✝¹ + u / 2 + (s x✝ + u / 2)) (a x✝¹ - a x✝)) = q x✝¹ * q x✝ * (π * ga (s x✝¹ + s x✝ + u) (a x✝¹ - a x✝)) -/ ring_nf
lemma ga_2 {s} (h : 0 < s) : HI (fun x => ‖x‖^2*ga s x) (3/2*s) := by
  have R (n : ℕ) : ∫ x, ‖x‖^n*ga s x = 3*volume.real (Metric.ball (0:Space) 1)/√(π*s)^3*(s⁻¹^(-((n+2:ℕ)+1:ℝ)/2)*(1/2)*Gamma (((n+2:ℕ)+1)/2)) := by
    rw [← integral_rpow_mul_exp_neg_mul_rpow two_pos (by linarith [Nat.cast_nonneg (α:=ℝ) (n+2)]) (inv_pos.2 h)]
    --> ⊢ ∫ (x : Space), ‖x‖ ^ n * ga s x = … * ∫ (x : ℝ) in Ioi 0, x ^ ↑(n + 2) * rexp (-s⁻¹ * x ^ 2)
    refine (integral_fun_norm_addHaar (E:=Space) volume fun r => r^n*(exp (-r^2/s)/√(π*s)^3)).trans ?_
    --> ⊢ Module.finrank ℝ Space • volume.real (Metric.ball 0 1) • ∫ (y : ℝ) in Ioi 0, y ^ (Module.finrank ℝ Space - 1) • (y ^ n * (rexp (-y ^ 2 / s) / √(π * s) ^ 3)) = …
    simp only [finrank_euclideanSpace_fin,nsmul_eq_mul,smul_eq_mul,← integral_const_mul,rpow_natCast,rpow_two]; congr; ext r; /-> r : ℝ  ⊢ ↑3 * (volume.real (Metric.ball 0 1) * (r ^ (3 - 1) * (r ^ n * (rexp (-r ^ 2 / s) / √(π * s) ^ 3)))) = … * (r ^ (n + 2) * rexp (-s⁻¹ * r ^ 2)) -/ ring_nf
  have a := R 0; simp only [pow_zero,one_mul,(ga_i h).e] at a
  --> a : 1 = 3 * volume.real (Metric.ball 0 1) / √(π * s) ^ 3 * (s⁻¹ ^ (-(↑(0 + 2) + 1) / 2) * (1 / 2) * Gamma ((↑(0 + 2) + 1) / 2))
  refine .of ?_ (by positivity)
  --> ⊢ ∫ (x : Space), ‖x‖ ^ 2 * ga s x = 3 / 2 * s
  rw [R,show (((2+2:ℕ):ℝ)+1)/2 = ((0+2:ℕ)+1)/2+1 by norm_num,Gamma_add_one (by norm_num),show -(((2+2:ℕ):ℝ)+1)/2 = -((0+2:ℕ)+1)/2-1 by norm_num,rpow_sub_one (by positivity),div_inv_eq_mul]
  --> ⊢ 3 * volume.real (Metric.ball 0 1) / √(π * s) ^ 3 * (s⁻¹ ^ (-(↑(0 + 2) + 1) / 2) * s * (1 / 2) * ((↑(0 + 2) + 1) / 2 * Gamma ((↑(0 + 2) + 1) / 2))) = 3 / 2 * s
  generalize s⁻¹^(-(((0+2:ℕ):ℝ)+1)/2) = z at *
  --> z : ℝ
  --> a : 1 = 3 * volume.real (Metric.ball 0 1) / √(π * s) ^ 3 * (z * (1 / 2) * Gamma ((↑(0 + 2) + 1) / 2))
  --> ⊢ … * (z * s * (1 / 2) * …) = 3 / 2 * s
  push_cast at a ⊢; /-> a : 1 = 3 * volume.real (Metric.ball 0 1) / √(π * s) ^ 3 * (z * (1 / 2) * Gamma ((2 + 1) / 2))  ⊢ … * (z * s * (1 / 2) * ((2 + 1) / 2 * Gamma ((2 + 1) / 2))) = 3 / 2 * s -/ linear_combination (-3/2*s)*a
lemma ga_1 {s} (h : 0 < s) (k : Fin 3) : HI (fun x => x k*ga s x) 0 := by
  refine ⟨((ga_2 h).add (ga_i h)).i.mono' (Continuous.aestronglyMeasurable (by fun_prop)) (.of_forall fun x => ?_),?_⟩
  --> x : Space  ⊢ ‖x.ofLp k * ga s x‖ ≤ ‖x‖ ^ 2 * ga s x + ga s x
  · have := ga0 s x
    --> this : 0 ≤ ga s x
    rw [norm_mul,norm_of_nonneg this]; /-> ⊢ ‖x.ofLp k‖ * ga s x ≤ ‖x‖ ^ 2 * ga s x + ga s x -/ linear_combination ga s x*(PiLp.norm_apply_le x k+sq_nonneg (‖x‖-1)+norm_nonneg x)
  --> ⊢ ∫ (x : Space), x.ofLp k * ga s x = 0
  · have := integral_neg_eq_self (fun x : Space => x k*ga s x) volume
    --> this : ∫ (x : Space), (-x).ofLp k * ga s (-x) = ∫ (x : Space), x.ofLp k * ga s x
    simp [show ∀ x, ga s (-x) = ga s x by simp [ga],integral_neg] at this; /-> this : -∫ (a : Space), a.ofLp k * ga s a = ∫ (x : Space), x.ofLp k * ga s x -/ linarith
def dg (s : ℝ) (k : Fin 3) (x : Space) := -2/s*x k*ga s x
lemma ga_k {s t} (h : 0 < s) (k : 0 < t) (a b) : HI (fun x => ∑ k, dg s k (x-a)*dg t k (x-b)/2) (ga (s+t) (a-b)*(3/(s+t)-2*‖a-b‖^2/(s+t)^2)) := by
  have p : 0 < s*t/(s+t) := by positivity
  refine (((((ga_2 p).add (HI.sum (s:=.univ) fun j _ => ((ga_1 p j).mul (2*mid s t a b j-a j-b j)).add ((ga_i p).mul ((mid s t a b j-a j)*(mid s t a b j-b j))))).sh (mid s t a b))).mul (2/s/t*ga (s+t) (a-b))).to (fun x => ?_) ?_
  --> x : Space
  --> ⊢ … = 2 / s / t * ga (s + t) (a - b) * (‖x - mid s t a b‖ ^ 2 * ga (s * t / (s + t)) (x - mid s t a b) + ∑ i, ((2 * (mid s t a b).ofLp i - a.ofLp i - b.ofLp i) * ((x - mid s t a b).ofLp i * ga (s * t / (s + t)) (x - mid s t a b)) + ((mid s t a b).ofLp i - a.ofLp i) * ((mid s t a b).ofLp i - b.ofLp i) * ga (s * t / (s + t)) (x - mid s t a b)))
  · simp only [dg,mul_mul_mul_comm _ (ga s _),ga_m h k,nsq,Fin.sum_univ_three,PiLp.sub_apply]; ring
  --> ⊢ ga (s + t) (a - b) * … = 2 / s / t * ga (s + t) (a - b) * (3 / 2 * (s * t / (s + t)) + ∑ i, ((2 * (mid s t a b).ofLp i - a.ofLp i - b.ofLp i) * 0 + ((mid s t a b).ofLp i - a.ofLp i) * ((mid s t a b).ofLp i - b.ofLp i) * 1))
  · simp [nsq,Fin.sum_univ_three,mid]; field_simp; ring
lemma ga_d (s k) (a x : Space) : HasDerivAt (fun t : ℝ => ga s (x+t•EuclideanSpace.single k 1-a)) (dg s k (x-a)) 0 :=
  ((((((hasDerivAt_id' (0:ℝ)).smul_const (EuclideanSpace.single k (1:ℝ))).const_add x).sub_const a).norm_sq.neg.div_const s).exp.div_const _).congr_deriv (by simp [dg,ga,EuclideanSpace.inner_single_right]; /-> ⊢ rexp (-‖x - a‖ ^ 2 / s) * (-(2 * (x.ofLp k - a.ofLp k)) / s) / √(π * s) ^ 3 = -2 / s * (x.ofLp k - a.ofLp k) * (rexp (-‖x - a‖ ^ 2 / s) / √(π * s) ^ 3) -/ ring)
lemma ga_s (s) : ContDiff ℝ (⊤:ℕ∞) (ga s) := ((contDiff_norm_sq ℝ).neg.div_const _).exp.div_const _
lemma ga_e {s t} (h : 0 < s) (k : 0 < t) (a b) : HI (fun z : Space×Space => ga s (z.1-a)*(ga t (z.2-b)*(1/‖z.1-z.2‖))) (Co (s+t) (a-b)) := by
  have H (x) : HI (fun y => ga s (x-a)*(ga t (y-b)*(1/‖x-y‖))) (ga s (x-a)*Co t (x-b)) := ((Co_n k b x).mul (ga s (x-a))).to (fun y => by rw [norm_sub_rev]) (by rw [Co_r])
  have I := tonelli (by fun_prop) (fun _ _ => by unfold ga; positivity) (.of_forall H) (Co_v h k.le a b).i
  --> I : Integrable (fun z => ga s (z.1 - a) * (ga t (z.2 - b) * (1 / ‖z.1 - z.2‖))) (volume.prod volume)
  exact ⟨I,(integral_prod _ I).trans (by simp only [(H _).e,(Co_v h k.le a b).e])⟩
abbrev Cf (n : ℕ) := Fin n → Space
def sp {n} (i : Fin (n+1)) : Cf (n+1) ≃ᵐ Space × Cf n := MeasurableEquiv.piFinSuccAbove (fun _ => Space) i
lemma spm {n} (i : Fin (n+1)) : MeasurePreserving (sp i) := volume_preserving_piFinSuccAbove _ i
lemma HI.mp {X Y : Type} [MeasureSpace X] [MeasureSpace Y] {f : Y → ℝ} {v} (h : HI f v) {e : X ≃ᵐ Y} (m : MeasurePreserving e) : HI (fun x => f (e x)) v :=
  ⟨(m.integrable_comp_emb e.measurableEmbedding).2 h.i,(m.integral_comp' f).trans h.e⟩
lemma HI.pr {X Y : Type} [MeasureSpace X] [MeasureSpace Y] [SFinite (volume : Measure X)] [SFinite (volume : Measure Y)] {f : X → ℝ} {g : Y → ℝ} {u v} (h : HI f u) (k : HI g v) : HI (fun z : X×Y => f z.1*g z.2) (u*v) :=
  ⟨h.i.mul_prod k.i,(integral_prod_mul f g).trans (by rw [h.e,k.e])⟩
lemma HI.pi {n} {f : Fin n → Space → ℝ} {v : Fin n → ℝ} (h : ∀ i, HI (f i) (v i)) : HI (fun x : Cf n => ∏ i, f i (x i)) (∏ i, v i) := …  -- left out, as it's much like another proof
lemma HI.one {n} {f : Fin n → Space → ℝ} {v : Fin n → ℝ} {g u} (k : HI g u) (i : Fin (n+1)) (h : ∀ i, HI (f i) (v i)) : HI (fun x : Cf (n+1) => g (x i)*∏ k, f k (x (i.succAbove k))) (u*∏ i, v i) := (k.pr (HI.pi h)).mp (spm i)
lemma HI.two {n} {f : Fin n → Space → ℝ} {v : Fin n → ℝ} {g : Space×Space → ℝ} {u} (k : HI g u) (i : Fin (n+2)) (j : Fin (n+1)) (h : ∀ i, HI (f i) (v i)) :
    HI (fun x : Cf (n+2) => g (x i,x (i.succAbove j))*∏ k, f k (x (i.succAbove (j.succAbove k)))) (u*∏ i, v i) :=
  (((k.pr (HI.pi h)).mp volume_preserving_prodAssoc.symm).mp (e:=(MeasurableEquiv.refl Space).prodCongr (sp j)) ((MeasurePreserving.id volume).prod (spm j))).mp (spm i)
lemma half {n} (x : Cf n) : ∑ i, ∑ j ∈ Finset.Iio i, 1/‖x i-x j‖ = 1/2*∑ i, ∑ j, 1/‖x i-x j‖ := …  -- left out, as it's much like another proof
def NK : Space := !₂[0,0,-1.202]
def NX : Space := !₂[0,0,2.856]
lemma nrm (x : Space) : ‖x‖ = √(x 0^2+x 1^2+x 2^2) := by rw [← nsq,sqrt_sq (norm_nonneg _)]
lemma KO : ‖NK-NX‖ = 4.058 := by rw [nrm,sqrt_eq_iff_eq_sq (by positivity) (by norm_num)]; simp [NK,NX]; /-> ⊢ (-1.202 - 2.856) ^ 2 = 4.058 ^ 2 -/ norm_num
def vv (a b c : ℝ) (A B C x : Space) := a/‖x-A‖+b/‖x-B‖+c/‖x-C‖
def uu (a b c : ℝ) (A B C : Space) := a*b/‖A-B‖+b*c/‖B-C‖+a*c/‖A-C‖
def Pot (a b c : ℝ) (A B C : Space) (x : Cf 35) := 1/2*∑ i, ∑ j, 1/‖x i-x j‖-∑ i, vv a b c A B C (x i)+uu a b c A B C
lemma pot_e (p x) : (molecule 35 18 ((8,p)::nuclei)).potential x = Pot 8 19 8 p NK NX x := by
  simp only [molecule,coulomb,Finset.sum_sub_distrib,half,Pot]; congr 1
  --> ⊢ 1 / 2 * ∑ i, ∑ j, 1 / ‖x i - x j‖ - ∑ x_1, (List.map (fun n => n.1 / ‖x x_1 - n.2‖) ((8, p) :: nuclei)).sum = 1 / 2 * ∑ i, ∑ j, 1 / ‖x i - x j‖ - ∑ i, vv 8 19 8 p NK NX (x i)
  · simp [nuclei,vv,NK,NX,add_assoc]
  --> ⊢ nuclearRepulsion ((8, p) :: nuclei) = uu 8 19 8 p NK NX
  · simp [nuclei,uu,nuclearRepulsion,NK,NX]; /-> ⊢ 8 * 19 / ‖p - !₂[0, 0, -1.202]‖ + 8 * 8 / ‖p - !₂[0, 0, 2.856]‖ + 19 * 8 / ‖!₂[0, 0, -1.202] - !₂[0, 0, 2.856]‖ = 8 * 19 / ‖p - !₂[0, 0, -1.202]‖ + 19 * 8 / ‖!₂[0, 0, -1.202] - !₂[0, 0, 2.856]‖ + 8 * 8 / ‖p - !₂[0, 0, 2.856]‖ -/ ring
section
variable {n : ℕ}
def ins (i : Fin (n+1)) (x : Space) (y : Cf n) : Cf (n+1) := Fin.insertNth (α:=fun _ => Space) i x y
lemma ins_i (i : Fin (n+1)) (x y) : ins i x y i = x := by simp [ins]
lemma ins_u (i : Fin (n+1)) (x w y) : Function.update (ins i w y) i x = ins i x y := by simp [ins]
lemma ins_r (i : Fin (n+1)) (x y) : i.removeNth (ins i x y) = y := by simp [ins]
@[fun_prop] lemma ins_c (i : Fin (n+1)) : Continuous fun z : Space×Cf n => ins i z.1 z.2 := by unfold ins; fun_prop
lemma sli {f : Cf (n+1) → ℝ} (h : Integrable f) (i) : HI (fun y => ∫ x, f (ins i x y)) (∫ z, f z) ∧ ∀ᵐ y, Integrable fun x => f (ins i x y) := by
  have H := HI.mp ⟨h,rfl⟩ (spm i).symm
  --> H : HI (fun x => f ((sp i).symm x)) (∫ (x : Cf (n + 1)), f x)
  exact ⟨⟨H.i.integral_prod_right,(integral_prod_symm _ H.i).symm.trans H.e⟩,H.i.prod_left_ae⟩
lemma pauli {ψ : Cf (n+1) → ℝ} (c : Continuous ψ) (K : HasCompactSupport ψ) (N : ∫ x, ψ x^2 = 1) {m : Space → ℝ} (m1 : Integrable m) (m2 : Integrable fun x => m x^2) (S : Finset (Fin (n+1)))
    (P : ∀ i ∈ S, ∀ j ∈ S, i ≠ j → ∀ x, ψ (x ∘ Equiv.swap i j) = -ψ x) : ∃ v, HI (fun y => ∑ i ∈ S, (∫ x, m x*ψ (ins i x y))^2) v ∧ v ≤ ∫ x, m x^2 := by
  obtain ⟨B,hB⟩ := K.exists_bound_of_continuous c
  --> B : ℝ;  hB : ∀ (x : Cf (n + 1)), ‖ψ x‖ ≤ B
  let C (i y) := ∫ x, m x*ψ (ins i x y)
  have cC (i) : Continuous (C i) := continuous_of_dominated (bound:=fun x => ‖m x‖*B) (fun y => m1.1.mul (Continuous.aestronglyMeasurable (by fun_prop))) (fun y => .of_forall fun x => by rw [norm_mul]; gcongr; apply hB) (m1.norm.mul_const _) (.of_forall fun x => by fun_prop)
  have LC (i) : MemLp (C i) 2 := (cC i).memLp_of_hasCompactSupport (.intro (K.image (f:=fun z => i.removeNth z) (by unfold Fin.removeNth; fun_prop)) fun y h => by
    --> i : Fin (n + 1);  y : Cf n;  h : y ∉ (fun z => i.removeNth z) '' tsupport ψ  ⊢ C i y = 0
    have this (x) : ψ (ins i x y) = 0 := image_eq_zero_of_notMem_tsupport fun k => h ⟨_,k,ins_r i x y⟩
    simp [C,this])
  let A (i) (z : Cf (n+1)) := m (z i)*C i (i.removeNth z)
  have HA (i) : HI (fun z => A i z^2) ((∫ x, m x^2)*∫ y, C i y^2) := ((HI.pr ⟨m2,rfl⟩ ⟨(LC i).integrable_sq,rfl⟩).mp (spm i)).to (fun _ => mul_pow _ _ _) rfl
  have LA (i) : MemLp (A i) 2 := (memLp_two_iff_integrable_sq ((m1.1.comp_fst.mul (LC i).1.comp_snd).comp_measurePreserving (spm i))).2 (HA i).i
  have L : MemLp ψ 2 := c.memLp_of_hasCompactSupport K
  have G (i) {f} (h : MemLp f 2) : HI (fun z => A i z*f z) (∫ y, C i y*∫ x, m x*f (ins i x y)) := by
    have I : Integrable fun z => A i z*f z := (LA i).integrable_mul h
    refine ⟨I,?_⟩
    --> ⊢ ∫ (x : Cf (n + 1)), A i x * f x = ∫ (y : Cf n), C i y * ∫ (x : Space), m x * f (ins i x y)
    rw [← (sli I i).1.e]; simp only [A,ins_i,ins_r,← integral_const_mul]; congr! 4; /-> x✝¹ : Cf n;  x✝ : Space  ⊢ m x✝ * C i x✝¹ * f (ins i x✝ x✝¹) = C i x✝¹ * (m x✝ * f (ins i x✝ x✝¹)) -/ ring
  have O : ∀ i ∈ S, ∀ j ∈ S, HI (fun z => A i z*A j z) (if i=j then (∫ x, m x^2)*∫ y, C i y^2 else 0) := by
    intro i hi j hj; split_ifs with e
    --> i : Fin (n + 1);  hi : i ∈ S;  j : Fin (n + 1);  hj : j ∈ S;  e : i = j
    --> ⊢ HI (fun z => A i z * A j z) ((∫ (x : Space), m x ^ 2) * ∫ (y : Cf n), C i y ^ 2)
    · subst e; /-> hj : i ∈ S  ⊢ HI (fun z => A i z * A i z) ((∫ (x : Space), m x ^ 2) * ∫ (y : Cf n), C i y ^ 2) -/ simpa only [sq] using HA i
    --> i : Fin (n + 1);  hi : i ∈ S;  j : Fin (n + 1);  hj : j ∈ S;  e : ¬i = j
    --> ⊢ HI (fun z => A i z * A j z) 0
    suffices ∀ y, ∫ x, m x*A j (ins i x y) = 0 by simpa [this] using G i (LA j)
    intro y
    --> y : Cf n
    conv_lhs => enter [2,x]; rw [← ins_u i x 0]
    --> ⊢ ∫ (x : Space), m x * A j (Function.update (ins i 0 y) i x) = 0
    generalize ins i 0 y = z
    --> z : Cf (n + 1)  ⊢ ∫ (x : Space), m x * A j (Function.update z i x) = 0
    let T (x w) := m x*m w*ψ (Function.update (Function.update z i x) j w)
    have s : ∫ x, ∫ w, T x w = ∫ w, ∫ x, T x w := integral_integral_swap ((m1.mul_prod m1).mul_bdd (Continuous.aestronglyMeasurable (by fun_prop)) (.of_forall fun _ => hB _))
    have a (x w) : T x w = -T w x := by
      simp only [T]; rw [← mul_neg,← P i hi j hj e,mul_comm (m x)]; congr 2; funext k
      --> k : Fin (n + 1)
      --> ⊢ Function.update (Function.update z i x) j w k = (Function.update (Function.update z i w) j x ∘ ⇑(Equiv.swap i j)) k
      simp only [Function.comp,Function.update_apply,Equiv.swap_apply_def]; /-> ⊢ (if k = j then w else if k = i then x else z k) = if (if k = i then j else if k = j then i else k) = j then x else if (if k = i then j else if k = j then i else k) = i then w else z (if k = i then j else if k = j then i else k) -/ grind
    conv_rhs at s => enter [2,w,2,x]; rw [a]
    --> s : ∫ (x : Space) (w : Space), T x w = ∫ (w : Space) (x : Space), -T w x
    simp only [integral_neg] at s
    --> s : ∫ (x : Space) (w : Space), T x w = -∫ (x : Space) (w : Space), T x w
    trans m (z j)*∫ x, ∫ w, T x w
    --> ⊢ ∫ (x : Space), m x * A j (Function.update z i x) = m (z j) * ∫ (x : Space) (w : Space), T x w
    · simp only [A,C,T,ins,Fin.insertNth_removeNth,Function.update_of_ne (Ne.symm e),← integral_const_mul]; congr! 4; /-> x✝¹ x✝ : Space  ⊢ m x✝¹ * (m (z j) * (m x✝ * ψ (Function.update (Function.update z i x✝¹) j x✝))) = m (z j) * (m x✝¹ * m x✝ * ψ (Function.update (Function.update z i x✝¹) j x✝)) -/ ring
    --> ⊢ m (z j) * ∫ (x : Space) (w : Space), T x w = 0
    · exact mul_eq_zero_of_right _ (by linarith)
  have H : HI (fun y => ∑ i ∈ S, C i y^2) (∑ i ∈ S, ∫ y, C i y^2) := HI.sum fun i _ => ⟨(LC i).integrable_sq,rfl⟩
  refine ⟨_,H,?_⟩
  --> ⊢ ∑ i ∈ S, ∫ (y : Cf n), C i y ^ 2 ≤ ∫ (x : Space), m x ^ 2
  have G' (i) : HI (fun z => A i z*ψ z) (∫ y, C i y^2) := by simpa only [sq] using G i L
  have Z (k : ℝ) := (((HI.sum fun i hi => HI.sum (O i hi)).add ((HI.mk L.integrable_sq N).mul (k^2))).sub ((HI.sum (s:=S) fun i _ => G' i).mul (2*k))).pos fun z => by
    --> k : ℝ;  z : Cf (n + 1)
    --> ⊢ 0 ≤ ∑ i ∈ S, ∑ i_1 ∈ S, A i z * A i_1 z + k ^ 2 * ψ z ^ 2 - 2 * k * ∑ i ∈ S, A i z * ψ z
    rw [← Finset.sum_mul_sum,← Finset.sum_mul]; /-> ⊢ 0 ≤ (∑ i ∈ S, A i z) * ∑ j ∈ S, A j z + k ^ 2 * ψ z ^ 2 - 2 * k * ((∑ i ∈ S, A i z) * ψ z) -/ linarith [sq_nonneg (∑ i ∈ S, A i z-k*ψ z)]
  --> Z : ∀ (k : ℝ), 0 ≤ (∑ i ∈ S, ∑ i_1 ∈ S, if i = i_1 then (∫ (x : Space), m x ^ 2) * ∫ (y : Cf n), C i y ^ 2 else 0) + k ^ 2 * 1 - 2 * k * ∑ i ∈ S, ∫ (y : Cf n), C i y ^ 2
  simp +contextual only [Finset.sum_ite_eq,if_true,← Finset.mul_sum] at Z
  --> Z : ∀ (k : ℝ), 0 ≤ ((∫ (x : Space), m x ^ 2) * ∑ i ∈ S, ∫ (y : Cf n), C i y ^ 2) + k ^ 2 * 1 - …
  have : 0 ≤ ∫ x, m x^2 := by positivity
  nlinarith [Z (∑ i ∈ S, ∫ y, C i y^2)]
lemma FR.pauli {ψ : Cf (n+1) → ℝ} (c : Continuous ψ) (K : HasCompactSupport ψ) (N : ∫ x, ψ x^2 = 1) (P : Pauli 18 ψ) {t Q} (h : FR t Q) : ∃ v, HI (fun y => ∑ i, Q fun x => ψ (ins i x y)) v ∧ v ≤ 2*t := by
  induction h with
  --> ⊢ ∃ v, HI (fun y => ∑ i, (fun x => 0) fun x => ψ (ins i x y)) v ∧ v ≤ 2 * 0
  | zero => exact ⟨0,⟨by simp,by simp⟩,by simp⟩
  | one m a b =>
    --> m : Space → ℝ;  a : Integrable m volume;  b : Integrable (fun x => m x ^ 2) volume
    --> ⊢ ∃ v, HI (fun y => ∑ i, (fun f => (∫ (x : Space), m x * f x) ^ 2) fun x => ψ (ins i x y)) v ∧ v ≤ 2 * ∫ (x : Space), m x ^ 2
    obtain ⟨u,h,_⟩ := _root_.pauli c K N a b {i | i.1<18} fun i h j k e => P i j e (by simp at h k; /-> i j : Fin (n + 1);  e : i ≠ j;  h : ↑i < 18;  k : ↑j < 18  ⊢ ↑i < 18 ↔ ↑j < 18 -/ omega)
    --> u : ℝ;  h : HI (fun y => ∑ i with ↑i < 18, (∫ (x : Space), m x * ψ (ins i x y)) ^ 2) u
    --> right✝ : u ≤ ∫ (x : Space), m x ^ 2
    obtain ⟨v,k,_⟩ := _root_.pauli c K N a b {i | ¬ i.1<18} fun i h j k e => P i j e (by simp at h k; /-> i j : Fin (n + 1);  e : i ≠ j;  h : 18 ≤ ↑i;  k : 18 ≤ ↑j  ⊢ ↑i < 18 ↔ ↑j < 18 -/ omega)
    --> v : ℝ;  k : HI (fun y => ∑ i with ¬↑i < 18, (∫ (x : Space), m x * ψ (ins i x y)) ^ 2) v
    --> right✝ : v ≤ ∫ (x : Space), m x ^ 2
    exact ⟨_,(h.add k).to (fun _ => (Finset.sum_filter_add_sum_filter_not _ _ _).symm) rfl,by linarith⟩
  --> a✝¹ : FR t✝ Q✝;  a✝ : FR u✝ R✝;  a : ∃ v, HI (fun y => ∑ i, Q✝ fun x => ψ (ins i x y)) v ∧ v ≤ 2 * t✝
  --> b : ∃ v, HI (fun y => ∑ i, R✝ fun x => ψ (ins i x y)) v ∧ v ≤ 2 * u✝
  --> ⊢ ∃ v, HI (fun y => ∑ i, (fun f => Q✝ f + R✝ f) fun x => ψ (ins i x y)) v ∧ v ≤ 2 * (t✝ + u✝)
  | add _ _ a b => obtain ⟨u,h,_⟩ := a; obtain ⟨v,k,_⟩ := b; /-> u : ℝ;  h : HI (fun y => ∑ i, Q✝ fun x => ψ (ins i x y)) u;  right✝¹ : u ≤ 2 * t✝;  v : ℝ;  k : HI (fun y => ∑ i, R✝ fun x => ψ (ins i x y)) v;  right✝ : v ≤ 2 * u✝ -/ exact ⟨_,(h.add k).to (fun _ => Finset.sum_add_distrib) rfl,by linarith⟩
  --> a✝ : FR t✝ Q✝;  p : 0 ≤ c✝;  a : ∃ v, HI (fun y => ∑ i, Q✝ fun x => ψ (ins i x y)) v ∧ v ≤ 2 * t✝
  --> ⊢ ∃ v, HI (fun y => ∑ i, (fun f => c✝ * Q✝ f) fun x => ψ (ins i x y)) v ∧ v ≤ 2 * (c✝ * t✝)
  | mul _ p a => obtain ⟨u,h,_⟩ := a; /-> u : ℝ;  h : HI (fun y => ∑ i, Q✝ fun x => ψ (ins i x y)) u;  right✝ : u ≤ 2 * t✝ -/ exact ⟨_,(h.mul _).to (fun _ => (Finset.mul_sum _ _ _).symm) rfl,by nlinarith⟩
  --> a✝ : FR t✝ Q✝;  p : t✝ ≤ u✝;  a : ∃ v, HI (fun y => ∑ i, Q✝ fun x => ψ (ins i x y)) v ∧ v ≤ 2 * t✝
  --> ⊢ ∃ v, HI (fun y => ∑ i, Q✝ fun x => ψ (ins i x y)) v ∧ v ≤ 2 * u✝
  | le _ p a => obtain ⟨u,h,_⟩ := a; exact ⟨u,h,by linarith⟩
lemma many {ψ V : Cf (n+1) → ℝ} (d : ContDiff ℝ 1 ψ) (K : HasCompactSupport ψ) (N : ∫ x, ψ x^2 = 1) (P : Pauli 18 ψ) {W t C E} (h : LB (1/2) W (fun _ => 1) t)
    (w : Integrable fun x => W x*ga 1 x) (v : ∀ᵐ x, C-∑ i, W (x i) ≤ V x) (e : E ≤ C-2*t) (e0 : E ≤ 0) : E ≤ ∫ x, (kinetic (fun _ => 1) ψ x+V x*ψ x^2) := by
  by_cases I : Integrable fun x => kinetic (fun _ => 1) ψ x+V x*ψ x^2
  swap; /-> I : ¬Integrable (fun x => kinetic (fun x => 1) ψ x + V x * ψ x ^ 2) volume -/ rwa [integral_undef I]
  --> I : Integrable (fun x => kinetic (fun x => 1) ψ x + V x * ψ x ^ 2) volume
  have c := d.continuous
  --> c : Continuous ψ
  obtain ⟨Q,q,h⟩ := h
  --> Q : (Space → ℝ) → ℝ;  q : FR t Q
  --> h : ∀ (f : Space → ℝ), Test f → ∃ g, Integrable g volume ∧ (∀ᵐ (x : Space), W x * ((fun x => 1) x * f x) ^ 2 ≤ g x) ∧ ∫ (x : Space), g x ≤ (1 / 2 * Kin fun x => (fun x => 1) x * f x) + Q f
  obtain ⟨u,U,hu⟩ := q.pauli c K N P
  --> u : ℝ;  U : HI (fun y => ∑ i, Q fun x => ψ (ins i x y)) u;  hu : u ≤ 2 * t
  have IW (i) : Integrable fun x : Cf (n+1) => W (x i)*ψ x^2 := by
    have p (x : Cf (n+1)) : 0 < ∏ k, ga 1 (x k) := by unfold ga; /-> ⊢ 0 < ∏ k, rexp (-‖x k‖ ^ 2 / 1) / √(π * 1) ^ 3 -/ positivity
    have c' : Continuous fun x => ψ x^2*(∏ k, ga 1 (x k))⁻¹ := (c.pow 2).mul (.inv₀ (by fun_prop) fun x => (p x).ne')
    obtain ⟨B,hB⟩ := c'.bounded_above_of_compact_support (K.mono fun x h e => h (by simp [e]))
    --> B : ℝ;  hB : ∀ (x : Cf (n + 1)), ‖ψ x ^ 2 * (∏ k, ga 1 (x k))⁻¹‖ ≤ B
    refine ((HI.one ⟨w,rfl⟩ i fun _ => ga_i one_pos).i.mul_bdd c'.aestronglyMeasurable (.of_forall hB)).congr (.of_forall fun x => ?_)
    --> x : Cf (n + 1)
    --> ⊢ (fun x => (W (x i) * ga 1 (x i) * ∏ k, ga 1 (x (i.succAbove k))) * (ψ x ^ 2 * (∏ k, ga 1 (x k))⁻¹)) x = (fun x => W (x i) * ψ x ^ 2) x
    beta_reduce; rw [mul_assoc (W _),← Fin.prod_univ_succAbove (fun k => ga 1 (x k))]; have := p x; /-> this : 0 < ∏ k, ga 1 (x k)  ⊢ (W (x i) * ∏ i, ga 1 (x i)) * (ψ x ^ 2 * (∏ k, ga 1 (x k))⁻¹) = W (x i) * ψ x ^ 2 -/ field_simp
  let T (i x) := ∑ k, fderiv ℝ ψ x (Pi.single i (EuclideanSpace.single k 1))^2/(2*1)
  have IT (i) : Integrable (T i) := by
    have := d.continuous_fderiv one_ne_zero
    --> this : Continuous (fderiv ℝ ψ)
    exact Continuous.integrable_of_hasCompactSupport (by simp only [T]; fun_prop) ((K.fderiv ℝ).mono fun x h e => h (by simp [T,e]))
  have A := (HI.sum (s:=.univ) fun i _ => (sli (IT i) i).1.sub (sli (IW i) i).1).add U
  --> A : HI (fun x => ∑ i, ((∫ (x_1 : Space), T i (ins i x_1 x)) - ∫ (x_1 : Space), W (ins i x_1 x i) * ψ (ins i x_1 x) ^ 2) + ∑ i, Q fun x_1 => ψ (ins i x_1 x)) (∑ i, ((∫ (z : Cf (n + 1)), T i z) - ∫ (z : Cf (n + 1)), W (z i) * ψ z ^ 2) + u)
  have A := A.e ▸ integral_nonneg_of_ae (by
    --> ⊢ 0 ≤ᵐ[volume] fun x => ∑ i, ((∫ (x_1 : Space), T i (ins i x_1 x)) - ∫ (x_1 : Space), W (ins i x_1 x i) * ψ (ins i x_1 x) ^ 2) + ∑ i, Q fun x_1 => ψ (ins i x_1 x)
    filter_upwards [ae_all_iff.2 fun i => (sli (IW i) i).2] with y hy
    --> y : Cf n;  hy : ∀ (i : Fin (n + 1)), Integrable (fun x => W (ins i x y i) * ψ (ins i x y) ^ 2) volume
    --> ⊢ 0 y ≤ ∑ i, ((∫ (x : Space), T i (ins i x y)) - ∫ (x : Space), W (ins i x y i) * ψ (ins i x y) ^ 2) + ∑ i, Q fun x => ψ (ins i x y)
    rw [← Finset.sum_add_distrib]; refine Finset.sum_nonneg fun i _ => ?_
    --> i : Fin (n + 1);  x✝ : i ∈ Finset.univ  ⊢ 0 ≤ … + Q fun x => ψ (ins i x y)
    have e : (fun x => ins i x y) = Function.update (ins i 0 y) i := by funext x; /-> x : Space  ⊢ ins i x y = Function.update (ins i 0 y) i x -/ rw [ins_u]
    obtain ⟨g,g1,g2,g3⟩ := h (fun x => ψ (ins i x y)) ⟨d.comp (e ▸ contDiff_update 1 _ i),K.comp_isClosedEmbedding (e ▸ isClosedEmbedding_update (ins i 0 y) i)⟩
    --> g : Space → ℝ;  g1 : Integrable g volume
    --> g2 : ∀ᵐ (x : Space), W x * ((fun x => 1) x * ψ (ins i x y)) ^ 2 ≤ g x
    --> g3 : ∫ (x : Space), g x ≤ (1 / 2 * Kin fun x => (fun x => 1) x * ψ (ins i x y)) + Q fun x => ψ (ins i x y)
    have a := integral_mono_ae (hy i) g1 (g2.mono fun x h => by simpa [ins_i] using h)
    --> a : ∫ (x : Space), W (ins i x y i) * ψ (ins i x y) ^ 2 ∂volume ≤ ∫ (x : Space), g x ∂volume
    have b : ∫ x, T i (ins i x y) = 1/2*Kin fun x => ψ (ins i x y) := by
      rw [Kin,← integral_const_mul]; congr; ext x
      --> x : Space  ⊢ T i (ins i x y) = 1 / 2 * ‖fderiv ℝ (fun x => ψ (ins i x y)) x‖ ^ 2
      have D : HasFDerivAt (fun x => ψ (ins i x y)) _ x := (d.differentiable one_ne_zero _).hasFDerivAt.comp x (f:=fun x => ins i x y) (e ▸ hasFDerivAt_update (𝕜:=ℝ) (i:=i) (ins i 0 y) x)
      --> D : HasFDerivAt (fun x => ψ (ins i x y)) (fderiv ℝ ψ (ins i x y) ∘SL ContinuousLinearMap.pi (Pi.single i (ContinuousLinearMap.id ℝ Space))) x
      rw [D.fderiv,(EuclideanSpace.basisFun _ ℝ).norm_dual,Finset.mul_sum]; refine Finset.sum_congr rfl fun k _ => ?_
      --> k : Fin 3;  x✝ : k ∈ Finset.univ
      --> ⊢ (fderiv ℝ ψ (ins i x y)) (Pi.single i (EuclideanSpace.single k 1)) ^ 2 / (2 * 1) = 1 / 2 * (fderiv ℝ ψ (ins i x y) ∘SL ContinuousLinearMap.pi (Pi.single i (ContinuousLinearMap.id ℝ Space))) ((EuclideanSpace.basisFun (Fin 3) ℝ) k) ^ 2
      rw [mul_one,one_div_mul_eq_div,ContinuousLinearMap.comp_apply]; congr 3; funext j
      --> j : Fin (n + 1)  ⊢ Pi.single i (EuclideanSpace.single k 1) j = (ContinuousLinearMap.pi …) … j
      by_cases h : j=i
      --> h : j = i
      · subst h; simp
      --> h : ¬j = i
      · simp [h]
    simp only [one_mul] at g3; /-> g3 : ∫ (x : Space), g x ≤ (1 / 2 * Kin fun x => ψ (ins i x y)) + Q fun x => ψ (ins i x y) -/ linarith)
  --> A : 0 ≤ ∑ i, ((∫ (z : Cf (n + 1)), T i z) - ∫ (z : Cf (n + 1)), W (z i) * ψ z ^ 2) + u
  have B := (HI.sum (s:=.univ) fun i _ => HI.sub ⟨IT i,rfl⟩ ⟨IW i,rfl⟩).add ((HI.of N one_pos).mul C)
  --> B : HI (fun x => ∑ i, (T i x - W (x i) * ψ x ^ 2) + C * ψ x ^ 2) (∑ i, ((∫ (x : Cf (n + 1)), T i x) - ∫ (x : Cf (n + 1)), W (x i) * ψ x ^ 2) + C * 1)
  have := integral_mono_ae B.i I (v.mono fun x h => by
    --> x : Cf (n + 1);  h : C - ∑ i, W (x i) ≤ V x
    --> ⊢ (fun x => ∑ i, (T i x - W (x i) * ψ x ^ 2) + C * ψ x ^ 2) x ≤ (fun x => …) x
    simp only [Finset.sum_sub_distrib,← Finset.sum_mul,kinetic,T]; /-> ⊢ ∑ x_1, ∑ k, (fderiv ℝ ψ x) (Pi.single x_1 (EuclideanSpace.single k 1)) ^ 2 / (2 * 1) - (∑ i, W (x i)) * ψ x ^ 2 + C * ψ x ^ 2 ≤ ∑ x_1, ∑ x_2, (fderiv ℝ ψ x) (Pi.single x_1 (EuclideanSpace.single x_2 1)) ^ 2 / (2 * 1) + V x * ψ x ^ 2 -/ linear_combination ψ x^2*h)
  --> this : ∫ (x : Cf (n + 1)), ∑ i, (T i x - W (x i) * ψ x ^ 2) + C * ψ x ^ 2 ≤ ∫ (x : Cf (n + 1)), kinetic (fun x => 1) ψ x + V x * ψ x ^ 2
  rw [B.e] at this; /-> this : ∑ i, ((∫ (x : Cf (n + 1)), T i x) - ∫ (x : Cf (n + 1)), W (x i) * ψ x ^ 2) + C * 1 ≤ … -/ linarith
lemma ae_off (A : Space) : ∀ᵐ x : Space, 0 < ‖x-A‖ := (Measure.ae_ne volume A).mono fun _ h => norm_sub_pos_iff.2 h
lemma ae_offs (A : Space) : ∀ᵐ x : Cf n, ∀ i, 0 < ‖x i-A‖ := ae_all_iff.2 fun i => (Measure.ae_eval_ne (fun _ : Fin n => (volume : Measure Space)) i A).mono fun _ h => norm_sub_pos_iff.2 h
lemma ae_dis : ∀ᵐ x : Cf (n+1), ∀ i j, i ≠ j → 0 < ‖x i-x j‖ := by
  refine ae_all_iff.2 fun j => ?_
  --> j : Fin (n + 1)  ⊢ ∀ᵐ (a : Cf (n + 1)), ∀ (j_1 : Fin (n + 1)), j ≠ j_1 → 0 < ‖a j - a j_1‖
  have : ∀ᵐ z : Space×Cf n, ∀ k, 0 < ‖z.2 k-z.1‖ := (Measure.ae_prod_iff_ae_ae (by simp only [setOf_forall]; exact .iInter fun k => measurableSet_lt (by fun_prop) (by fun_prop))).2 (.of_forall ae_offs)
  filter_upwards [(spm j).quasiMeasurePreserving.ae this] with x h i e
  --> x : Cf (n + 1);  h : ∀ (k : Fin n), 0 < ‖((sp j) x).2 k - ((sp j) x).1‖;  i : Fin (n + 1);  e : j ≠ i
  --> ⊢ 0 < ‖x j - x i‖
  obtain ⟨k,rfl⟩ := Fin.exists_succAbove_eq e.symm
  --> k : Fin n;  e : j ≠ j.succAbove k  ⊢ 0 < ‖x j - x (j.succAbove k)‖
  rw [norm_sub_rev]; /-> ⊢ 0 < ‖x (j.succAbove k) - x j‖ -/ exact h k
end
lemma Vint {z : ℝ → ℝ} (c : Continuous z) {B} (h : ∀ r, 0 ≤ r → |z r| ≤ B) (A : Space) : Integrable fun x => z ‖x-A‖/‖x-A‖*ga 1 x :=
  ((Co_n one_pos 0 A).i.mul_bdd (g:=fun x => z ‖x-A‖) (Continuous.aestronglyMeasurable (by fun_prop)) (.of_forall fun x => h _ (norm_nonneg _))).congr (.of_forall fun x => by simp; /-> ⊢ ga 1 x * ‖x - A‖⁻¹ * z ‖x - A‖ = z ‖x - A‖ / ‖x - A‖ * ga 1 x -/ ring)
def VV (c t : ℕ) (r : ℝ) := zf c t r/r
section
variable (F : Facts) {c : ℕ} (hc : c < nc)
include F hc
lemma atom {t r} (ht : t < 3) (h : 0 < r) : ∃ a, 0 ≤ a ∧ ∀ b, a ≤ b → scr c t r b/r+a ≤ VV c t r := by
  obtain ⟨_,_,m,q,_⟩ := F.f0 c hc t ht
  --> left✝¹ : 0 ≤ zc0 c t;  left✝ : ∀ k < 100, 0 ≤ zc c t k;  m : 0 < mm c
  --> q : ∀ k < 11, 0 ≤ qq c t k ∧ 0 < bb c t k;  right✝ : ∑ k ∈ rg 11, qq c t k ≤ ↑(ZN c t)
  have M {a b : ℝ} (h1 : 0 ≤ a) (h2 : a ≤ b) : scr c t r b ≤ scr c t (nd (ix r)) a := by
    have := h1.trans h2
    --> this : 0 ≤ b
    refine sub_le_sub_left (sl fun k hk => mul_le_mul_of_nonneg_left (erfm ?_) (q k hk).1) _
    --> k : ℕ;  hk : k < 11  ⊢ nd (ix r) / √(sw (mm c + a) + bb c t k) ≤ r / √(sw (mm c + b) + bb c t k)
    have := (q k hk).2; have := ix2 h.le
    --> this✝ : 0 < bb c t k;  this : nd (ix r) ≤ r
    unfold sw; /-> ⊢ nd (ix r) / √(1 / (2 * π * (mm c + a) ^ 2) + bb c t k) ≤ r / √(1 / (2 * π * (mm c + b) ^ 2) + bb c t k) -/ gcongr
  rcases (ix1 r).lt_or_eq with e|e
  --> e : ix r < 32767
  · obtain ⟨p,k⟩ := (F.f1 c hc t ht).2 _ e
    --> p : 0 ≤ ad c t (ix r / 32)
    --> k : scr c t (nd (ix r)) (ad c t (ix r / 32)) + ad c t (ix r / 32) * nd (ix r + 1) ≤ zt c t (ix r + 1)
    refine ⟨_,p,fun b j => ?_⟩
    --> b : ℝ;  j : ad c t (ix r / 32) ≤ b  ⊢ scr c t r b / r + ad c t (ix r / 32) ≤ VV c t r
    have := zfa F hc ht (ix3 e).le; have := mul_le_mul_of_nonneg_left (ix3 e).le p
    --> this✝ : zf c t (nd (ix r + 1)) ≤ zf c t r
    --> this : ad c t (ix r / 32) * r ≤ ad c t (ix r / 32) * nd (ix r + 1)
    unfold VV; unfold zt at k; field_simp; /-> k : scr c t (nd (ix r)) (ad c t (ix r / 32)) + ad c t (ix r / 32) * nd (ix r + 1) ≤ zf c t (nd (ix r + 1))  ⊢ scr c t r b + r * ad c t (ix r / 32) ≤ zf c t r -/ linarith [M p j]
  --> e : ix r = 32767
  · refine ⟨0,le_rfl,fun b j => ?_⟩
    --> b : ℝ;  j : 0 ≤ b  ⊢ scr c t r b / r + 0 ≤ VV c t r
    rw [add_zero,VV]; gcongr; /-> ⊢ scr c t r b ≤ zf c t r -/ exact (e ▸ M le_rfl j).trans ((F.f1 c hc t ht).1.trans (zfl F hc ht r))
lemma YYa {t u a b} (ht : t < 3) (hu : u < 3) (h : a ≤ b) : YY c t u b ≤ YY c t u a :=
  sub_le_sub_left (sl fun k hk => sl fun l hl => mul_le_mul_of_nonneg_left (erfm (by gcongr)) (mul_nonneg ((F.f0 c hc t ht).2.2.2.1 k hk).1 ((F.f0 c hc u hu).2.2.2.1 l hl).1)) _
lemma YY0 {t u} (ht : t < 3) (hu : u < 3) (a) : 0 ≤ YY c t u a := by
  obtain ⟨_,_,_,p,P⟩ := F.f0 c hc t ht; obtain ⟨_,_,_,q,Q⟩ := F.f0 c hc u hu
  --> left✝⁵ : 0 ≤ zc0 c t;  left✝⁴ : ∀ k < 100, 0 ≤ zc c t k;  left✝³ : 0 < mm c
  --> p : ∀ k < 11, 0 ≤ qq c t k ∧ 0 < bb c t k;  P : ∑ k ∈ rg 11, qq c t k ≤ ↑(ZN c t)
  --> left✝² : 0 ≤ zc0 c u;  left✝¹ : ∀ k < 100, 0 ≤ zc c u k;  left✝ : 0 < mm c
  --> q : ∀ k < 11, 0 ≤ qq c u k ∧ 0 < bb c u k;  Q : ∑ k ∈ rg 11, qq c u k ≤ ↑(ZN c u)
  refine sub_nonneg.2 (le_trans ?_ (mul_le_mul P Q (Finset.sum_nonneg fun k h => (q k (by simpa using h)).1) (by positivity)))
  --> ⊢ ∑ k ∈ rg 11, ∑ l ∈ rg 11, qq c t k * qq c u l * erf (a / √(bb c t k + bb c u l)) ≤ (∑ k ∈ rg 11, qq c t k) * ∑ k ∈ rg 11, qq c u k
  rw [Finset.sum_mul_sum]; /-> ⊢ … ≤ ∑ i ∈ rg 11, ∑ j ∈ rg 11, qq c t i * qq c u j -/ exact sl fun k hk => sl fun l hl => mul_le_of_le_one_right (mul_nonneg (p k hk).1 (q l hl).1) (erf1 _)
lemma onsager {A B C : Space} (h1 : 0 < ‖A-B‖) (h2 : 0 < ‖B-C‖) (h3 : 0 < ‖A-C‖) : ∀ᵐ x : Cf 35,
    YY c 0 1 ‖A-B‖/‖A-B‖+YY c 1 2 ‖B-C‖/‖B-C‖-35*(mm c+ka c)-SE c 0-SE c 1-SE c 2-∑ i, (VV c 0 ‖x i-A‖+VV c 1 ‖x i-B‖+VV c 2 ‖x i-C‖-ka c) ≤ Pot (ZN c 0) (ZN c 1) (ZN c 2) A B C x := by
  filter_upwards [ae_offs A,ae_offs B,ae_offs C,ae_dis] with x xA xB xC xD
  --> x : Cf 35;  xA : ∀ (i : Fin 35), 0 < ‖x i - A‖;  xB : ∀ (i : Fin 35), 0 < ‖x i - B‖
  --> xC : ∀ (i : Fin 35), 0 < ‖x i - C‖;  xD : ∀ (i j : Fin (34 + 1)), i ≠ j → 0 < ‖x i - x j‖
  have m := (F.f0 c hc 0 (by omega)).2.2.1
  --> m : 0 < mm c
  have b0 {t k} (h : t < 3) (j : k < 11) := ((F.f0 c hc t h).2.2.2.1 k j).2
  --> b0 : ∀ {t k : ℕ}, t < 3 → k < 11 → 0 < bb c t k
  let φ (t s v) := ∑ k : Fin 11, qq c t k*Co (s+bb c t k) v
  have H (i) : ∃ s, 0 < s ∧ vv (ZN c 0) (ZN c 1) (ZN c 2) A B C (x i)+Co (s+s) 0/2 ≤ (φ 0 s (x i-A)+φ 1 s (x i-B)+φ 2 s (x i-C))+(mm c+ka c)+(VV c 0 ‖x i-A‖+VV c 1 ‖x i-B‖+VV c 2 ‖x i-C‖-ka c) := by
    obtain ⟨a,a0,a1⟩ := atom F hc (t:=0) (by omega) (xA i)
    --> a : ℝ;  a0 : 0 ≤ a;  a1 : ∀ (b : ℝ), a ≤ b → scr c 0 ‖x i - A‖ b / ‖x i - A‖ + a ≤ VV c 0 ‖x i - A‖
    obtain ⟨b,b2,b1⟩ := atom F hc (t:=1) (by omega) (xB i)
    --> b : ℝ;  b2 : 0 ≤ b
    --> b1 : ∀ (b_1 : ℝ), b ≤ b_1 → scr c 1 ‖x i - B‖ b_1 / ‖x i - B‖ + b ≤ VV c 1 ‖x i - B‖
    obtain ⟨d,d0,d1⟩ := atom F hc (t:=2) (by omega) (xC i)
    --> d : ℝ;  d0 : 0 ≤ d;  d1 : ∀ (b : ℝ), d ≤ b → scr c 2 ‖x i - C‖ b / ‖x i - C‖ + d ≤ VV c 2 ‖x i - C‖
    have s0 : 0 < sw (mm c+(a+b+d)) := by unfold sw; /-> ⊢ 0 < 1 / (2 * π * (mm c + (a + b + d)) ^ 2) -/ positivity
    refine ⟨_,s0,?_⟩
    --> ⊢ … + Co (sw (mm c + (a + b + d)) + sw (mm c + (a + b + d))) 0 / 2 ≤ φ 0 (sw (mm c + (a + b + d))) (x i - A) + φ 1 (sw (mm c + (a + b + d))) (x i - B) + φ 2 (sw (mm c + (a + b + d))) (x i - C) + (mm c + ka c) + …
    have e (t) (h : t < 3) {v : Space} (p : 0 < ‖v‖) : φ t (sw (mm c+(a+b+d))) v = ZN c t/‖v‖-scr c t ‖v‖ (a+b+d)/‖v‖ := by
      simp only [φ,scr,sub_div,sub_sub_cancel,Finset.sum_range,Finset.sum_div]; congr! 1 with k
      --> k : Fin 11;  a✝ : k ∈ Finset.univ
      --> ⊢ qq c t ↑k * Co (sw (mm c + (a + b + d)) + bb c t ↑k) v = qq c t ↑k * erf (‖v‖ / √(sw (mm c + (a + b + d)) + bb c t ↑k)) / ‖v‖
      rw [Co_e (add_pos s0 (b0 h k.2)) p]; /-> ⊢ qq c t ↑k * (… / ‖v‖) = qq c t ↑k * erf (‖v‖ / √(sw (mm c + (a + b + d)) + bb c t ↑k)) / ‖v‖ -/ ring
    rw [e 0 (by omega) (xA i),e 1 (by omega) (xB i),e 2 (by omega) (xC i),Co_z (by positivity),show π*(sw (mm c+(a+b+d))+sw (mm c+(a+b+d))) = (1/(mm c+(a+b+d)))^2 by unfold sw; field_simp; ring,sqrt_sq (by positivity),one_div_one_div,vv]
    --> ⊢ ↑(ZN c 0) / ‖x i - A‖ + ↑(ZN c 1) / ‖x i - B‖ + ↑(ZN c 2) / ‖x i - C‖ + 2 * (mm c + (a + b + d)) / 2 ≤ ↑(ZN c 0) / ‖x i - A‖ - scr c 0 ‖x i - A‖ (a + b + d) / ‖x i - A‖ + (↑(ZN c 1) / ‖x i - B‖ - scr c 1 ‖x i - B‖ (a + b + d) / ‖x i - B‖) + (↑(ZN c 2) / ‖x i - C‖ - scr c 2 ‖x i - C‖ (a + b + d) / ‖x i - C‖) + (mm c + ka c) + …
    linarith [a1 (a+b+d) (by linarith),b1 (a+b+d) (by linarith),d1 (a+b+d) (by linarith)]
  choose s s0 H using H
  --> s : Fin 35 → ℝ;  s0 : ∀ (i : Fin 35), 0 < s i
  --> H : ∀ (i : Fin 35), … + Co (s i + s i) 0 / 2 ≤ φ 0 (s i) (x i - A) + φ 1 (s i) (x i - B) + φ 2 (s i) (x i - C) + (mm c + ka c) + …
  have H := Finset.sum_le_sum (s:=.univ) fun i _ => H i
  --> H : ∑ i, (… + Co (s i + s i) 0 / 2) ≤ ∑ i, (… + …)
  let R : Fin 3 → Space := ![A,B,C]
  let D (t u v) := ∑ k : Fin 11, ∑ l : Fin 11, qq c t k*qq c u l*Co (bb c t k+bb c u l) v
  have P : 2*∑ i, ∑ t : Fin 3, φ t (s i) (x i-R t) ≤ ∑ i, ∑ j, Co (s i+s j) (x i-x j)+∑ t : Fin 3, ∑ u : Fin 3, D t u (R t-R u) := by
    have P := Co_p (ι:=Fin 35 ⊕ Fin 3×Fin 11) (Sum.elim (fun _ => -1) fun k => qq c k.1 k.2) (Sum.elim s fun k => bb c k.1 k.2) (Sum.elim x fun k => R k.1) (by rintro (i|k); /-> i : Fin 35  ⊢ 0 < Sum.elim s (fun k => bb c ↑k.1 ↑k.2) (Sum.inl i) -/ exacts [s0 i,b0 k.1.2 k.2.2])
    --> P : 0 ≤ ∑ i, ∑ j, Sum.elim (fun x => -1) (fun k => qq c ↑k.1 ↑k.2) i * Sum.elim (fun x => -1) (fun k => qq c ↑k.1 ↑k.2) j * Co (Sum.elim s (fun k => bb c ↑k.1 ↑k.2) i + Sum.elim s (fun k => bb c ↑k.1 ↑k.2) j) (Sum.elim x (fun k => R k.1) i - Sum.elim x (fun k => R k.1) j)
    simp only [Fintype.sum_sum_type,Sum.elim_inl,Sum.elim_inr,Finset.sum_add_distrib] at P
    --> P : 0 ≤ ∑ a₁, ∑ a₁_1, -1 * -1 * Co (s a₁ + s a₁_1) (x a₁ - x a₁_1) + ∑ a₂, ∑ a₁, qq c ↑a₂.1 ↑a₂.2 * -1 * Co (bb c ↑a₂.1 ↑a₂.2 + s a₁) (R a₂.1 - x a₁) + (∑ a₁, ∑ a₂, -1 * qq c ↑a₂.1 ↑a₂.2 * Co (s a₁ + bb c ↑a₂.1 ↑a₂.2) (x a₁ - R a₂.1) + ∑ a₂, ∑ a₂_1, qq c ↑a₂.1 ↑a₂.2 * qq c ↑a₂_1.1 ↑a₂_1.2 * Co (bb c ↑a₂.1 ↑a₂.2 + bb c ↑a₂_1.1 ↑a₂_1.2) (R a₂.1 - R a₂_1.1))
    rw [Finset.sum_comm (γ:=Fin 3×Fin 11) (α:=Fin 35)] at P
    --> P : 0 ≤ … + ∑ y, ∑ x_1, qq c ↑x_1.1 ↑x_1.2 * -1 * Co (bb c ↑x_1.1 ↑x_1.2 + s y) (R x_1.1 - x y) + …
    simp only [Fintype.sum_prod_type,add_comm (bb _ _ _) (s _),Co_r _ (R _) (x _),neg_mul,mul_neg,one_mul,mul_one,neg_neg,Finset.sum_neg_distrib] at P
    --> P : 0 ≤ ∑ x_1, ∑ x_2, Co (s x_1 + s x_2) (x x_1 - x x_2) + -∑ x_1, ∑ x_2, ∑ x_3, qq c ↑x_2 ↑x_3 * Co (s x_1 + bb c ↑x_2 ↑x_3) (x x_1 - R x_2) + (-∑ x_1, ∑ x_2, ∑ x_3, qq c ↑x_2 ↑x_3 * Co (s x_1 + bb c ↑x_2 ↑x_3) (x x_1 - R x_2) + ∑ x, ∑ x_1, ∑ x_2, ∑ x_3, qq c ↑x ↑x_1 * qq c ↑x_2 ↑x_3 * Co (bb c ↑x ↑x_1 + bb c ↑x_2 ↑x_3) (R x - R x_2))
    have e (t : Fin 3) : ∑ u : Fin 3, D t u (R t-R u) = _ := Finset.sum_comm
    --> e : ∀ (t : Fin 3), ∑ u, D (↑t) (↑u) (R t - R u) = ∑ y, ∑ x, ∑ l, qq c ↑t ↑y * qq c ↑x ↑l * Co (bb c ↑t ↑y + bb c ↑x ↑l) (R t - R x)
    simp only [e,φ]; /-> ⊢ 2 * ∑ x_1, ∑ x_2, ∑ k, qq c ↑x_2 ↑k * Co (s x_1 + bb c ↑x_2 ↑k) (x x_1 - R x_2) ≤ … + ∑ x, ∑ y, ∑ x_1, ∑ l, qq c ↑x ↑y * qq c ↑x_1 ↑l * Co (bb c ↑x ↑y + bb c ↑x_1 ↑l) (R x - R x_1) -/ linarith
  have D0 (t) (h : t < 3) : D t t 0 = 2*SE c t := by
    simp only [D,SE,Finset.sum_range,Finset.mul_sum]; congr! 2 with k _ l; rw [Co_z (add_pos (b0 h k.2) (b0 h l.2))]; /-> k : Fin 11;  a✝¹ : k ∈ Finset.univ;  l : Fin 11;  a✝ : l ∈ Finset.univ  ⊢ qq c t ↑k * qq c t ↑l * (2 * (1 / √(π * (bb c t ↑k + bb c t ↑l)))) = 2 * (qq c t ↑k * qq c t ↑l * (1 / √(π * (bb c t ↑k + bb c t ↑l)))) -/ ring
  have D1 (t u) (h : t < 3) (j : u < 3) {a b : Space} (p : 0 < ‖a-b‖) : D t u (a-b)+D u t (b-a) = 2*(ZN c t*ZN c u/‖a-b‖-YY c t u ‖a-b‖/‖a-b‖) := by
    rw [show D u t (b-a) = _ from Finset.sum_comm]
    --> ⊢ D t u (a - b) + ∑ y, ∑ x, qq c u ↑x * qq c t ↑y * Co (bb c u ↑x + bb c t ↑y) (b - a) = …
    simp only [D,YY,sub_div,sub_sub_cancel,Finset.sum_range,Finset.sum_div,Finset.mul_sum,← Finset.sum_add_distrib]; congr! 2 with k _ l
    --> k : Fin 11;  a✝¹ : k ∈ Finset.univ;  l : Fin 11;  a✝ : l ∈ Finset.univ
    --> ⊢ qq c t ↑k * qq c u ↑l * Co (bb c t ↑k + bb c u ↑l) (a - b) + qq c u ↑l * qq c t ↑k * Co (bb c u ↑l + bb c t ↑k) (b - a) = 2 * (qq c t ↑k * qq c u ↑l * erf (‖a - b‖ / √(bb c t ↑k + bb c u ↑l)) / ‖a - b‖)
    rw [Co_r _ b,add_comm (bb c u l),Co_e (add_pos (b0 h k.2) (b0 j l.2)) p]; /-> ⊢ qq c t ↑k * qq c u ↑l * (… / ‖a - b‖) + qq c u ↑l * qq c t ↑k * (erf (‖a - b‖ / √(bb c t ↑k + bb c u ↑l)) / ‖a - b‖) = 2 * (qq c t ↑k * qq c u ↑l * erf (‖a - b‖ / √(bb c t ↑k + bb c u ↑l)) / ‖a - b‖) -/ ring
  have E : ∑ i, ∑ j, Co (s i+s j) (x i-x j) ≤ ∑ i, ∑ j, (1/‖x i-x j‖+if i=j then Co (s i+s i) 0 else 0) := by
    gcongr with i _ j; split_ifs with e
    --> i : Fin 35;  a✝¹ : i ∈ Finset.univ;  j : Fin 35;  a✝ : j ∈ Finset.univ;  e : i = j
    --> ⊢ Co (s i + s j) (x i - x j) ≤ 1 / ‖x i - x j‖ + Co (s i + s i) 0
    · simp [e]
    --> i : Fin 35;  a✝¹ : i ∈ Finset.univ;  j : Fin 35;  a✝ : j ∈ Finset.univ;  e : ¬i = j
    --> ⊢ Co (s i + s j) (x i - x j) ≤ 1 / ‖x i - x j‖ + 0
    · rw [Co_e (add_pos (s0 i) (s0 j)) (xD i j e),add_zero]; gcongr; /-> ⊢ erf (‖x i - x j‖ / √(s i + s j)) ≤ 1 -/ apply erf1
  simp only [Fin.sum_univ_three,sub_self,show R 0 = A from rfl,show R 1 = B from rfl,show R 2 = C from rfl,Fin.val_zero,Fin.val_one,Fin.val_two] at P
  --> P : 2 * ∑ x_1, (φ 0 (s x_1) (x x_1 - A) + φ 1 (s x_1) (x x_1 - B) + φ 2 (s x_1) (x x_1 - C)) ≤ … + (D 0 0 0 + D 0 1 (A - B) + D 0 2 (A - C) + (D 1 0 (B - A) + D 1 1 0 + D 1 2 (B - C)) + (D 2 0 (C - A) + D 2 1 (C - B) + D 2 2 0))
  simp only [Finset.sum_add_distrib,Finset.sum_ite_eq,Finset.mem_univ,if_true,← Finset.sum_div,Finset.sum_const,Finset.card_univ,Fintype.card_fin,nsmul_eq_mul,Nat.cast_ofNat] at P E H
  --> P : 2 * (∑ x_1, φ 0 (s x_1) (x x_1 - A) + ∑ x_1, φ 1 (s x_1) (x x_1 - B) + ∑ x_1, φ 2 (s x_1) (x x_1 - C)) ≤ …
  --> E : ∑ i, ∑ j, Co (s i + s j) (x i - x j) ≤ ∑ x_1, ∑ x_2, 1 / ‖x x_1 - x x_2‖ + ∑ x, Co (s x + s x) 0
  --> H : ∑ x_1, vv (↑(ZN c 0)) (↑(ZN c 1)) (↑(ZN c 2)) A B C (x x_1) + (∑ i, Co (s i + s i) 0) / 2 ≤ ∑ x_1, φ 0 (s x_1) (x x_1 - A) + ∑ x_1, φ 1 (s x_1) (x x_1 - B) + ∑ x_1, φ 2 (s x_1) (x x_1 - C) + (35 * mm c + 35 * ka c) + ∑ x_1, (VV c 0 ‖x x_1 - A‖ + VV c 1 ‖x x_1 - B‖ + VV c 2 ‖x x_1 - C‖ - ka c)
  unfold Pot uu
  --> ⊢ … ≤ 1 / 2 * ∑ i, ∑ j, 1 / ‖x i - x j‖ - ∑ i, vv (↑(ZN c 0)) (↑(ZN c 1)) (↑(ZN c 2)) A B C (x i) + (↑(ZN c 0) * ↑(ZN c 1) / ‖A - B‖ + ↑(ZN c 1) * ↑(ZN c 2) / ‖B - C‖ + ↑(ZN c 0) * ↑(ZN c 2) / ‖A - C‖)
  linarith [D0 0 (by omega),D0 1 (by omega),D0 2 (by omega),D1 0 1 (by omega) (by omega) h1,D1 1 2 (by omega) (by omega) h2,D1 0 2 (by omega) (by omega) h3,div_nonneg (YY0 F hc (t:=0) (u:=2) (by omega) (by omega) ‖A-C‖) h3.le]
end
lemma ims {θ V W U : Space → ℝ} {t u} (d : ContDiff ℝ 1 θ) (h : LB (1/2) V (fun x => sin (θ x)) t) (k : LB (1/2) W (fun x => cos (θ x)) u)
    (e : ∀ᵐ x, U x+‖fderiv ℝ θ x‖^2/2 ≤ sin (θ x)^2*V x+cos (θ x)^2*W x) : LB (1/2) U (fun _ => 1) (t+u) := by
  obtain ⟨Q,q,h⟩ := h; obtain ⟨R,r,k⟩ := k
  --> Q : (Space → ℝ) → ℝ;  q : FR t Q
  --> h : ∀ (f : Space → ℝ), Test f → ∃ g, Integrable g volume ∧ (∀ᵐ (x : Space), V x * ((fun x => sin (θ x)) x * f x) ^ 2 ≤ g x) ∧ ∫ (x : Space), g x ≤ (1 / 2 * Kin fun x => (fun x => sin (θ x)) x * f x) + Q f
  --> R : (Space → ℝ) → ℝ;  r : FR u R
  --> k : ∀ (f : Space → ℝ), Test f → ∃ g, Integrable g volume ∧ (∀ᵐ (x : Space), W x * ((fun x => cos (θ x)) x * f x) ^ 2 ≤ g x) ∧ ∫ (x : Space), g x ≤ (1 / 2 * Kin fun x => (fun x => cos (θ x)) x * f x) + R f
  refine ⟨_,q.add r,fun f T => ?_⟩
  --> f : Space → ℝ;  T : Test f
  --> ⊢ ∃ g, Integrable g volume ∧ (∀ᵐ (x : Space), U x * ((fun x => 1) x * f x) ^ 2 ≤ g x) ∧ ∫ (x : Space), g x ≤ (1 / 2 * Kin fun x => (fun x => 1) x * f x) + (Q f + R f)
  obtain ⟨g,g1,g2,g3⟩ := h f T; obtain ⟨j,j1,j2,j3⟩ := k f T
  --> g : Space → ℝ;  g1 : Integrable g volume
  --> g2 : ∀ᵐ (x : Space), V x * ((fun x => sin (θ x)) x * f x) ^ 2 ≤ g x
  --> g3 : ∫ (x : Space), g x ≤ (1 / 2 * Kin fun x => (fun x => sin (θ x)) x * f x) + Q f;  j : Space → ℝ
  --> j1 : Integrable j volume;  j2 : ∀ᵐ (x : Space), W x * ((fun x => cos (θ x)) x * f x) ^ 2 ≤ j x
  --> j3 : ∫ (x : Space), j x ≤ (1 / 2 * Kin fun x => (fun x => cos (θ x)) x * f x) + R f
  have H := ((HI.mk g1 rfl).add ⟨j1,rfl⟩).sub ((((HI.mk (T.mul d.sin).k rfl).add ⟨(T.mul d.cos).k,rfl⟩).sub ⟨T.k,rfl⟩).mul (1/2))
  --> H : HI (fun x => g x + j x - 1 / 2 * (‖fderiv ℝ (fun x => sin (θ x) * f x) x‖ ^ 2 + ‖fderiv ℝ (fun x => cos (θ x) * f x) x‖ ^ 2 - ‖fderiv ℝ f x‖ ^ 2)) (((∫ (x : Space), g x) + ∫ (x : Space), j x) - 1 / 2 * (((∫ (x : Space), ‖fderiv ℝ (fun x => sin (θ x) * f x) x‖ ^ 2) + ∫ (x : Space), ‖fderiv ℝ (fun x => cos (θ x) * f x) x‖ ^ 2) - ∫ (x : Space), ‖fderiv ℝ f x‖ ^ 2))
  refine ⟨_,H.i,?_,by rw [H.e]; simp only [Kin,one_mul] at g3 j3 ⊢; linarith⟩
  --> ⊢ ∀ᵐ (x : Space), U x * ((fun x => 1) x * f x) ^ 2 ≤ g x + j x - 1 / 2 * (‖fderiv ℝ (fun x => sin (θ x) * f x) x‖ ^ 2 + ‖fderiv ℝ (fun x => cos (θ x) * f x) x‖ ^ 2 - ‖fderiv ℝ f x‖ ^ 2)
  filter_upwards [g2,j2,e] with x a b e
  --> x : Space;  a : V x * (sin (θ x) * f x) ^ 2 ≤ g x;  b : W x * (cos (θ x) * f x) ^ 2 ≤ j x
  --> e : U x + ‖fderiv ℝ θ x‖ ^ 2 / 2 ≤ sin (θ x) ^ 2 * V x + cos (θ x) ^ 2 * W x
  --> ⊢ U x * (1 * f x) ^ 2 ≤ …
  have df := (T.1.differentiable one_ne_zero x).hasFDerivAt
  --> df : HasFDerivAt f (fderiv ℝ f x) x
  have dθ := (d.differentiable one_ne_zero x).hasFDerivAt
  --> dθ : HasFDerivAt θ (fderiv ℝ θ x) x
  rw [(dθ.sin.fun_mul df).fderiv,(dθ.cos.fun_mul df).fderiv]
  --> ⊢ U x * (1 * f x) ^ 2 ≤ g x + j x - 1 / 2 * (‖sin (θ x) • fderiv ℝ f x + f x • cos (θ x) • fderiv ℝ θ x‖ ^ 2 + ‖cos (θ x) • fderiv ℝ f x + f x • -sin (θ x) • fderiv ℝ θ x‖ ^ 2 - ‖fderiv ℝ f x‖ ^ 2)
  linear_combination (norm := skip) a+b+f x^2*e
  --> ⊢ U x * (1 * f x) ^ 2 + (g x + j x + f x ^ (2 * 1) * (sin (θ x) ^ 2 * V x + cos (θ x) ^ 2 * W x)) - (… + (V x * (sin (θ x) * f x) ^ 2 + W x * (cos (θ x) * f x) ^ 2 + f x ^ (2 * 1) * (U x + ‖fderiv ℝ θ x‖ ^ 2 / 2))) ≤ 0
  apply le_of_eq
  --> ⊢ U x * (1 * f x) ^ 2 + (g x + j x + f x ^ (2 * 1) * (sin (θ x) ^ 2 * V x + cos (θ x) ^ 2 * W x)) - (g x + j x - 1 / 2 * (‖sin (θ x) • fderiv ℝ f x + f x • cos (θ x) • fderiv ℝ θ x‖ ^ 2 + ‖cos (θ x) • fderiv ℝ f x + f x • -sin (θ x) • fderiv ℝ θ x‖ ^ 2 - ‖fderiv ℝ f x‖ ^ 2) + (V x * (sin (θ x) * f x) ^ 2 + W x * (cos (θ x) * f x) ^ 2 + f x ^ (2 * 1) * (U x + ‖fderiv ℝ θ x‖ ^ 2 / 2))) = 0
  simp only [(EuclideanSpace.basisFun (Fin 3) ℝ).norm_dual,Fin.sum_univ_three,ContinuousLinearMap.add_apply,ContinuousLinearMap.smul_apply,smul_eq_mul]
  ring_nf; simp only [sin_sq]; ring
lemma dmax (x : ℝ) : HasDerivAt (fun x : ℝ => max x 0^2/2) (max x 0) x := by
  rw [hasDerivAt_iff_isLittleO_nhds_zero]
  refine Asymptotics.IsBigO.trans_isLittleO (.of_norm_le fun h => ?_) (Asymptotics.isLittleO_pow_id (n:=2) one_lt_two)
  rw [norm_eq_abs,abs_le,smul_eq_mul]
  rcases max_cases (x+h) 0 with ⟨a,_⟩|⟨a,_⟩ <;> rcases max_cases x 0 with ⟨b,_⟩|⟨b,_⟩ <;> rw [a,b] <;> constructor <;> nlinarith
lemma dth (c u) : HasDerivAt (th c) (-ts c u) u := by
  unfold th ts; rw [← Finset.sum_neg_distrib]
  --> ⊢ HasDerivAt (fun u => ∑ k ∈ rg 7, tk c k * (max (nd (tn c k) ^ 2 - u) 0 ^ 2 / 2)) (∑ x ∈ rg 7, -(tk c x * max (nd (tn c x) ^ 2 - u) 0)) u
  exact HasDerivAt.fun_sum fun k _ => (((dmax _).comp u ((hasDerivAt_id' u).const_sub (nd (tn c k)^2))).const_mul _).congr_deriv (by ring)
lemma nd2 {i j} (h : i ≤ j) : nd i^2 ≤ nd j^2 := pow_le_pow_left₀ (nd0 _) (ndm.monotone h) 2
lemma tsb (c) {i u} (h : u ∈ Icc (nd i^2) (nd (i+1)^2)) : |ts c u| ≤ sm c i := by
  obtain ⟨a,b,a0,b0,e,k⟩ := (Convex.mem_Icc (h.1.trans h.2)).1 h
  --> a b : ℝ;  a0 : 0 ≤ a;  b0 : 0 ≤ b;  e : a + b = 1;  k : a * nd i ^ 2 + b * nd (i + 1) ^ 2 = u
  have ⟨_,_⟩ := h
  --> left✝ : nd i ^ 2 ≤ u;  right✝ : u ≤ nd (i + 1) ^ 2
  have : ts c u = a*ts c (nd i^2)+b*ts c (nd (i+1)^2) := by
    simp only [ts,Finset.mul_sum,← Finset.sum_add_distrib]; refine sc fun j _ => ?_
    --> j : ℕ;  x✝ : j < 7
    --> ⊢ tk c j * max (nd (tn c j) ^ 2 - u) 0 = a * (tk c j * max (nd (tn c j) ^ 2 - nd i ^ 2) 0) + b * (tk c j * max (nd (tn c j) ^ 2 - nd (i + 1) ^ 2) 0)
    rcases le_or_gt (tn c j) i with l|l
    --> l : tn c j ≤ i
    · have := nd2 l; rw [max_eq_right (by linarith),max_eq_right (by linarith),max_eq_right (by linarith)]; /-> this : nd (tn c j) ^ 2 ≤ nd i ^ 2  ⊢ tk c j * 0 = a * (tk c j * 0) + b * (tk c j * 0) -/ ring
    --> l : i < tn c j
    · have := nd2 (i:=i+1) l; rw [max_eq_left (by linarith),max_eq_left (by linarith),max_eq_left (by linarith)]; /-> this : nd (i + 1) ^ 2 ≤ nd (tn c j) ^ 2  ⊢ tk c j * (nd (tn c j) ^ 2 - u) = a * (tk c j * (nd (tn c j) ^ 2 - nd i ^ 2)) + b * (tk c j * (nd (tn c j) ^ 2 - nd (i + 1) ^ 2)) -/ linear_combination tk c j*(k-nd (tn c j)^2*e)
  have p : _ ≤ sm c i := le_max_left _ _
  --> p : |ts c (nd i ^ 2)| ≤ sm c i
  have q : _ ≤ sm c i := le_max_right _ _
  --> q : |ts c (nd (i + 1) ^ 2)| ≤ sm c i
  grw [this,abs_add_le,abs_mul,abs_mul,p,q,abs_of_nonneg a0,abs_of_nonneg b0,← add_mul,e,one_mul]
lemma c2b (c) {i u} (h : u ∈ Icc (nd i^2) (nd (i+1)^2)) : |sin (th c u)^2-c2 c i| ≤ ce c i := by
  have : |th c u-th c (nd i^2)| ≤ sm c i*(u-nd i^2) := norm_image_sub_le_of_norm_deriv_le_segment' (fun x _ => (dth c x).hasDerivWithinAt) (fun x k => by rw [norm_neg]; exact tsb c (Ico_subset_Icc_self k)) u h
  have s := (abs_nonneg _).trans (tsb c h)
  --> s : 0 ≤ sm c i
  rw [c2,sq_sub_sq,abs_mul,ce]; gcongr
  --> ⊢ |sin (th c u) + sin (th c (nd i ^ 2))| ≤ 2
  · grw [abs_add_le,abs_sin_le_one,abs_sin_le_one]; /-> ⊢ 1 + 1 ≤ 2 -/ norm_num
  --> ⊢ |sin (th c u) - sin (th c (nd i ^ 2))| ≤ sm c i * (nd (i + 1) ^ 2 - nd i ^ 2)
  · grw [abs_sin_sub_sin_le,this,h.2]
def WC (c : ℕ) (r : ℝ) := 1.00002*VV c 2 r+(if ix r<nb c then gC c (ix r) else -1000)
def Geo (c : ℕ) (A B C : Space) := 2*la c ≤ ‖A-B‖ ∧ ‖A-B‖ ≤ 2*lb c ∧ dd c ≤ ‖B-C‖ ∧ (fl c = 1 → ‖B-C‖ ≤ db c) ∧ dA c ≤ ‖A-C‖
def Low (V : Cf 35 → ℝ) := ∀ ψ : Cf 35 → ℝ, ContDiff ℝ 1 ψ → HasCompactSupport ψ → ∫ x, ψ x^2 = 1 → Pauli 18 ψ → target ≤ ∫ x, (kinetic (fun _ => 1) ψ x+V x*ψ x^2)
lemma tri (x A B : Space) : ‖A-B‖ ≤ ‖x-A‖+‖x-B‖ := by rw [norm_sub_rev x A]; exact norm_sub_le_norm_sub_add_norm_sub _ _ _
section
variable (F : Facts) {c : ℕ} (hc : c < nc)
include F hc
lemma single (C : Space) {χ} (d : ContDiff ℝ 1 χ) (h : ∀ x, χ x^2 ≤ om c (ix ‖x-C‖)) : LB (1/2) (fun x => WC c ‖x-C‖-ka c) χ (be c 2*TJ c 2/lc c) := by
  have l := (lpos F hc).2.2.1
  --> l : 0 < lc c
  have b := (F.f10 c hc 2 (by omega)).1
  --> b : 0 < be c 2
  obtain ⟨v,e⟩ := exists_norm_eq Space (c:=2*lc c) (by positivity)
  --> v : Space;  e : ‖v‖ = 2 * lc c
  refine ((job F hc (k:=2) (by omega) l (A:=C) (B:=C-v) (by simpa using e) d (by simpa [ow,mul_div_cancel₀ _ l.ne'] using h)).mul (be c 2*lc c) (by positivity)).mono (le_of_eq (by simp [be]; field_simp)) (by field_simp) ?_
  --> ⊢ ∀ᵐ (x : Space), WC c ‖x - C‖ - ka c ≤ be c 2 * lc c * (UU c 2 (‖x - C‖ / lc c) (‖x - (C - v)‖ / lc c) / (‖x - C‖ * ‖x - (C - v)‖))
  filter_upwards [ae_off C,ae_off (C-v)] with x _ _
  --> x : Space;  a✝¹ : 0 < ‖x - C‖;  a✝ : 0 < ‖x - (C - v)‖
  apply le_of_eq; simp only [UU,Z1,Z2,GS,show le c 2 = lc c from rfl,if_true,mul_div_cancel₀ _ l.ne',WC,VV]; field_simp; /-> ⊢ ((1.00002 * zf c 2 ‖x - C‖ + ‖x - C‖ * if ix ‖x - C‖ < nb c then gC c (ix ‖x - C‖) else -1000) - ‖x - C‖ * ka c) * ‖x - (C - v)‖ = 1.00002 * zf c 2 ‖x - C‖ * ‖x - (C - v)‖ + ‖x - C‖ * 0 + ‖x - C‖ * ‖x - (C - v)‖ * ((if ix ‖x - C‖ < nb c then gC c (ix ‖x - C‖) else -1000) - ka c) -/ ring
lemma pair {A B C : Space} {l} (e : ‖A-B‖ = 2*l) (G : Geo c A B C) {χ} (d : ContDiff ℝ 1 χ) (h : ∀ x, χ x^2 ≤ 1) :
    LB (1/2) (fun x => VV c 0 ‖x-A‖+VV c 1 ‖x-B‖+gP c (ix ‖x-C‖)-ka c) χ (((lb c-l)*(be c 0*TJ c 0)+(l-la c)*(be c 1*TJ c 1))/(lb c-la c)/l) := by
  obtain ⟨g1,g2,g3,g4,g5⟩ := G
  --> g1 : 2 * la c ≤ ‖A - B‖;  g2 : ‖A - B‖ ≤ 2 * lb c;  g3 : dd c ≤ ‖B - C‖
  --> g4 : fl c = 1 → ‖B - C‖ ≤ db c;  g5 : dA c ≤ ‖A - C‖
  obtain ⟨l1,l2,_⟩ := lpos F hc
  --> l1 : 0 < la c;  l2 : 0 < lb c;  right✝ : 0 < lc c ∧ ∀ (k : ℕ), 0 < le c k
  have l0 : 0 < l := by linarith
  have D := sub_pos.2 (F.f2 c hc).2.2.2.2.1
  --> D : 0 < lb c - la c
  have b0 := (F.f10 c hc 0 (by omega)).1; have b1 := (F.f10 c hc 1 (by omega)).1
  --> b0 : 0 < be c 0;  b1 : 0 < be c 1
  obtain ⟨w,hw⟩ : ∃ w, l = (1-w)*la c+w*lb c := ⟨(l-la c)/(lb c-la c),by field_simp; /-> ⊢ l * (lb c - la c) = la c * (lb c - la c - (l - la c)) + (l - la c) * lb c -/ ring⟩
  have w0 : 0 ≤ w := by nlinarith
  have w1 : 0 ≤ 1-w := by nlinarith
  refine (((job F hc (k:=0) (by omega) l0 e d (by simpa only [ow,Nat.reduceEqDiff,if_false] using h)).mul ((1-w)*be c 0*l) (by positivity)).add ((job F hc (k:=1) (by omega) l0 e d (by simpa only [ow,Nat.reduceEqDiff,if_false] using h)).mul (w*be c 1*l) (by positivity))).mono ?_ (by field_simp; rw [hw]; ring) ?_
  --> ⊢ (1 - w) * be c 0 * l * 1 + w * be c 1 * l * 1 ≤ 1 / 2
  · simp [be,le]; field_simp; have := sq_nonneg (la c+lb c-2*l); rw [hw] at this ⊢; /-> this : 0 ≤ (la c + lb c - 2 * ((1 - w) * la c + w * lb c)) ^ 2  ⊢ 2 ^ 2 * ((1 - w) * la c + w * lb c) * ((1 - w) * lb c + w * la c) ≤ (la c + lb c) ^ 2 -/ linarith
  --> ⊢ ∀ᵐ (x : Space), … ≤ (1 - w) * be c 0 * l * (UU c 0 (‖x - A‖ / l) (‖x - B‖ / l) / (‖x - A‖ * ‖x - B‖)) + w * be c 1 * l * (UU c 1 (‖x - A‖ / l) (‖x - B‖ / l) / (‖x - A‖ * ‖x - B‖))
  filter_upwards [ae_off A,ae_off B] with x p0 q0
  --> x : Space;  p0 : 0 < ‖x - A‖;  q0 : 0 < ‖x - B‖
  have t1 := tri x A C; have t2 := tri x B C; have t3 := tri C x B
  --> t1 : ‖A - C‖ ≤ ‖x - A‖ + ‖x - C‖;  t2 : ‖B - C‖ ≤ ‖x - B‖ + ‖x - C‖;  t3 : ‖x - B‖ ≤ ‖C - x‖ + ‖C - B‖
  rw [norm_sub_rev C,norm_sub_rev C] at t3
  --> t3 : ‖x - B‖ ≤ ‖x - C‖ + ‖B - C‖
  obtain ⟨p,hp⟩ : ∃ p, ‖x-A‖ = l*p := ⟨_,(mul_div_cancel₀ _ l0.ne').symm⟩
  obtain ⟨q,hq⟩ : ∃ p, ‖x-B‖ = l*p := ⟨_,(mul_div_cancel₀ _ l0.ne').symm⟩
  simp only [hp,hq,e,mul_div_cancel_left₀ _ l0.ne',mul_pos_iff_of_pos_left l0] at t1 t2 t3 p0 q0 g1 g2 ⊢
  --> t1 : ‖A - C‖ ≤ l * p + ‖x - C‖;  t2 : ‖B - C‖ ≤ l * q + ‖x - C‖;  t3 : l * q ≤ ‖x - C‖ + ‖B - C‖
  --> p0 : 0 < p;  q0 : 0 < q;  g1 : 2 * la c ≤ 2 * l;  g2 : 2 * l ≤ 2 * lb c
  --> ⊢ VV c 0 (l * p) + VV c 1 (l * q) + gP c (ix ‖x - C‖) - ka c ≤ (1 - w) * be c 0 * l * (UU c 0 p q / (l * p * (l * q))) + w * be c 1 * l * (UU c 1 p q / (l * p * (l * q)))
  have a : gP c (ix ‖x-C‖) ≤ GS c 0 p p q q := by
    rw [GS,if_neg (by omega)]
    --> ⊢ gP c (ix ‖x - C‖) ≤ gP c (ix (max (max (dd c - lb c * q) (dA c - lb c * p)) (if fl c = 1 then la c * q - db c else 0)))
    refine gPa F hc (max_le (max_le (by linear_combination g3+t2+q*g2/2) (by linear_combination g5+t1+p*g2/2)) ?_)
    --> ⊢ (if fl c = 1 then la c * q - db c else 0) ≤ ‖x - C‖
    split_ifs with f; linear_combination g4 f+t3+q*g1/2; /-> f : ¬fl c = 1  ⊢ 0 ≤ ‖x - C‖ -/ positivity
  unfold VV
  --> ⊢ zf c 0 (l * p) / (l * p) + zf c 1 (l * q) / (l * q) + gP c (ix ‖x - C‖) - ka c ≤ …
  grw [a,zfc F hc (t:=0) (r:=l*p) (a:=la c*p) (b:=lb c*p) (by omega) w0 w1 (by rw [hw]; ring),zfc F hc (t:=1) (r:=l*q) (a:=la c*q) (b:=lb c*q) (by omega) w0 w1 (by rw [hw]; /-> ⊢ ((1 - w) * la c + w * lb c) * q = (1 - w) * (la c * q) + w * (lb c * q) -/ ring)]
  --> ⊢ ((1 - w) * zf c 0 (la c * p) + w * zf c 0 (lb c * p)) / (l * p) + ((1 - w) * zf c 1 (la c * q) + w * zf c 1 (lb c * q)) / (l * q) + GS c 0 p p q q - ka c ≤ …
  apply le_of_eq; simp only [UU,Z1,Z2,Nat.reduceEqDiff,if_false,show le c 0 = la c from rfl,show le c 1 = lb c from rfl,show GS c 1 p p q q = GS c 0 p p q q by simp [GS]]
  --> ⊢ … = (1 - w) * be c 0 * l * ((q * zf c 0 (la c * p) + p * zf c 1 (la c * q) + p * q * (la c * (GS c 0 p p q q - ka c))) / be c 0 / (l * p * (l * q))) + w * be c 1 * l * ((q * zf c 0 (lb c * p) + p * zf c 1 (lb c * q) + p * q * (lb c * (GS c 0 p p q q - ka c))) / be c 1 / (l * p * (l * q)))
  field_simp; rw [hw]; /-> ⊢ ((1 - w) * zf c 0 (la c * p) + w * zf c 0 (p * lb c)) * q + p * … + p * ((1 - w) * la c + w * lb c) * q * GS c 0 p p q q - p * ((1 - w) * la c + w * lb c) * q * ka c = (1 - w) * (zf c 0 (la c * p) * q + p * zf c 1 (la c * q) + la c * p * q * (GS c 0 p p q q - ka c)) + w * (zf c 0 (p * lb c) * q + p * zf c 1 (lb c * q) + p * lb c * q * (GS c 0 p p q q - ka c)) -/ ring
lemma cut (c0 : c ≠ 0) {r} (r0 : 0 ≤ r) : sin (th c (r^2))^2 ≤ om c (ix r) ∧ ∀ p q, 0 < r → dA c ≤ p+r → dd c ≤ q+r →
    VV c 2 r+2*(r*ts c (r^2))^2+sin (th c (r^2))^2*(VV c 0 p+VV c 1 q-WC c r+gP c (ix r)) ≤ gP c (ix r) := by
  obtain ⟨n0,n1,n2,n3,n4,H⟩ := (F.f3 c hc).resolve_left c0
  --> n0 : 0 < nb c;  n1 : nb c ≤ 32767;  n2 : nd (nb c) < dd c;  n3 : nd (nb c) < dA c
  --> n4 : ∀ k < 7, tn c k ≤ nb c
  --> H : ∀ i < 32768, if i < nb c then 0 ≤ slack c i ∧ max (1 - 1.00002 * (c2 c i - ce c i)) 0 * zt c 2 i ≤ slack c i * nd i ∧ c2 c i + ce c i ≤ om c i else zt c 2 i ≤ gP c i * nd i
  have H := H (ix r) (by have := ix1 r; /-> this : ix r ≤ 32767  ⊢ ix r < 32768 -/ omega)
  --> H : if ix r < nb c then 0 ≤ slack c (ix r) ∧ max (1 - 1.00002 * (c2 c (ix r) - ce c (ix r))) 0 * zt c 2 (ix r) ≤ slack c (ix r) * nd (ix r) ∧ c2 c (ix r) + ce c (ix r) ≤ om c (ix r) else zt c 2 (ix r) ≤ gP c (ix r) * nd (ix r)
  have l := ix2 r0; have l2 := pow_le_pow_left₀ (nd0 _) l 2
  --> l : nd (ix r) ≤ r;  l2 : nd (ix r) ^ 2 ≤ r ^ 2
  have z := zft F hc (t:=2) (by omega) r0
  --> z : zf c 2 r ≤ zt c 2 (ix r)
  have z0 := zf0 F hc (t:=2) (by omega) r
  --> z0 : 0 ≤ zf c 2 r
  split_ifs at H with i
  --> i : ix r < nb c
  --> H : 0 ≤ slack c (ix r) ∧ max (1 - 1.00002 * (c2 c (ix r) - ce c (ix r))) 0 * zt c 2 (ix r) ≤ slack c (ix r) * nd (ix r) ∧ c2 c (ix r) + ce c (ix r) ≤ om c (ix r)
  · have u := (ix3 (i.trans_le n1)).le
    --> u : r ≤ nd (ix r + 1)
    have I : r^2 ∈ Icc (nd (ix r)^2) (nd (ix r+1)^2) := ⟨l2,by gcongr⟩
    have C := c2b c I
    --> C : |sin (th c (r ^ 2)) ^ 2 - c2 c (ix r)| ≤ ce c (ix r)
    obtain ⟨C1,C2⟩ := abs_le.1 C
    --> C1 : -ce c (ix r) ≤ sin (th c (r ^ 2)) ^ 2 - c2 c (ix r)
    --> C2 : sin (th c (r ^ 2)) ^ 2 - c2 c (ix r) ≤ ce c (ix r)
    obtain ⟨H1,H2,H3⟩ := H
    --> H : ∀ i < 32768, if i < nb c then 0 ≤ slack c i ∧ max (1 - 1.00002 * (c2 c i - ce c i)) 0 * zt c 2 i ≤ slack c i * nd i ∧ c2 c i + ce c i ≤ om c i else zt c 2 i ≤ gP c i * nd i
    --> H1 : 0 ≤ slack c (ix r)
    --> H2 : max (1 - 1.00002 * (c2 c (ix r) - ce c (ix r))) 0 * zt c 2 (ix r) ≤ slack c (ix r) * nd (ix r)
    --> H3 : c2 c (ix r) + ce c (ix r) ≤ om c (ix r)
    refine ⟨by linarith,fun p q r0 hp hq => ?_⟩
    --> p q : ℝ;  r0 : 0 < r;  hp : dA c ≤ p + r;  hq : dd c ≤ q + r
    have := ndm.monotone (show ix r+1 ≤ nb c from i)
    --> this : nd (ix r + 1) ≤ nd (nb c)
    have V (t) (ht : t < 3) (a b) (h : 0 < a) (k : a ≤ b) : VV c t b ≤ vu c t a := div_le_div₀ (zf0 F hc ht _) ((zfa F hc ht k).trans (zft F hc ht h.le)) h k
    have V0 := V 0 (by omega) (dA c-nd (ix r+1)) p (by linarith) (by linarith)
    --> V0 : VV c 0 p ≤ vu c 0 (dA c - nd (ix r + 1))
    have V1 := V 1 (by omega) (dd c-nd (ix r+1)) q (by linarith) (by linarith)
    --> V1 : VV c 1 q ≤ vu c 1 (dd c - nd (ix r + 1))
    have S : (r*ts c (r^2))^2 ≤ (nd (ix r+1)*sm c (ix r))^2 := by
      rw [mul_pow,mul_pow,← sq_abs (ts _ _)]; have := tsb c I; /-> this : |ts c (r ^ 2)| ≤ sm c (ix r)  ⊢ r ^ 2 * |ts c (r ^ 2)| ^ 2 ≤ nd (ix r + 1) ^ 2 * sm c (ix r) ^ 2 -/ gcongr
    have X : (sin (th c (r^2))^2-c2 c (ix r))*cw c (ix r) ≤ ce c (ix r)*|cw c (ix r)| := (le_abs_self _).trans (by rw [abs_mul]; /-> ⊢ |sin (th c (r ^ 2)) ^ 2 - c2 c (ix r)| * |cw c (ix r)| ≤ ce c (ix r) * |cw c (ix r)| -/ gcongr)
    have Y : (1-1.00002*sin (th c (r^2))^2)*VV c 2 r ≤ slack c (ix r) := by
      rw [VV,← mul_div_assoc,div_le_iff₀ r0]
      --> ⊢ (1 - 1.00002 * sin (th c (r ^ 2)) ^ 2) * zf c 2 r ≤ slack c (ix r) * r
      exact (mul_le_mul (le_max_of_le_left (by linarith)) z z0 (le_max_right _ _)).trans (H2.trans (by gcongr))
    rw [WC,if_pos i]; unfold slack at Y; unfold cw at X Y
    --> X : … * (vu c 0 (dA c - nd (ix r + 1)) + vu c 1 (dd c - nd (ix r + 1)) - gC c (ix r) + gP c (ix r)) ≤ ce c (ix r) * |vu c 0 (dA c - nd (ix r + 1)) + vu c 1 (dd c - nd (ix r + 1)) - gC c (ix r) + gP c (ix r)|
    --> Y : … ≤ gP c (ix r) - 2 * (nd (ix r + 1) * sm c (ix r)) ^ 2 - c2 c (ix r) * (vu c 0 (dA c - nd (ix r + 1)) + vu c 1 (dd c - nd (ix r + 1)) - gC c (ix r) + gP c (ix r)) - ce c (ix r) * |vu c 0 (dA c - nd (ix r + 1)) + vu c 1 (dd c - nd (ix r + 1)) - gC c (ix r) + gP c (ix r)|
    --> ⊢ … + sin (th c (r ^ 2)) ^ 2 * (VV c 0 p + VV c 1 q - (1.00002 * VV c 2 r + gC c (ix r)) + gP c (ix r)) ≤ gP c (ix r)
    linear_combination X+Y+2*S+sin (th c (r^2))^2*(V0+V1)
  --> i : ¬ix r < nb c;  H : zt c 2 (ix r) ≤ gP c (ix r) * nd (ix r)
  have e (k) (h : k ∈ rg 7) : max (nd (tn c k)^2-r^2) 0 = 0 := max_eq_right (by linarith [nd2 ((n4 k (by simpa using h)).trans (not_lt.1 i))])
  rw [show th c (r^2) = 0 from Finset.sum_eq_zero fun k h => by simp [e k h],show ts c (r^2) = 0 from Finset.sum_eq_zero fun k h => by simp [e k h]]
  --> ⊢ sin 0 ^ 2 ≤ om c (ix r) ∧ ∀ (p q : ℝ), 0 < r → dA c ≤ p + r → dd c ≤ q + r → VV c 2 r + 2 * (r * 0) ^ 2 + sin 0 ^ 2 * … ≤ gP c (ix r)
  refine ⟨by simpa using (F.f2 c hc).2.1.trans (oma F hc (ix1 _) le_rfl),fun _ _ r0 _ _ => ?_⟩
  --> r0 : 0 < r;  x✝¹ : dA c ≤ x✝³ + r;  x✝ : dd c ≤ x✝² + r
  --> ⊢ VV c 2 r + 2 * (r * 0) ^ 2 + sin 0 ^ 2 * (VV c 0 x✝³ + VV c 1 x✝² - WC c r + gP c (ix r)) ≤ gP c (ix r)
  have p := (nd0 0).trans_lt (ndm (show 0 < ix r by omega))
  --> p : 0 < nd (ix r)
  simpa [VV] using (div_le_div₀ (z0.trans z) z p l).trans ((div_le_iff₀ p).2 H)
lemma caseL (c0 : c ≠ 0) {A B C : Space} (G : Geo c A B C) : Low (Pot (ZN c 0) (ZN c 1) (ZN c 2) A B C) := by
  obtain ⟨l,e⟩ : ∃ l, ‖A-B‖ = 2*l := ⟨‖A-B‖/2,by ring⟩
  have ⟨g1,g2,g3,g4,g5⟩ := G
  --> g1 : 2 * la c ≤ ‖A - B‖;  g2 : ‖A - B‖ ≤ 2 * lb c;  g3 : dd c ≤ ‖B - C‖
  --> g4 : fl c = 1 → ‖B - C‖ ≤ db c;  g5 : dA c ≤ ‖A - C‖
  obtain ⟨_,_,n2,n3,_⟩ := (F.f3 c hc).resolve_left c0
  --> left✝¹ : 0 < nb c;  left✝ : nb c ≤ 32767;  n2 : nd (nb c) < dd c;  n3 : nd (nb c) < dA c
  --> right✝ : (∀ k < 7, tn c k ≤ nb c) ∧ ∀ i < 32768, if i < nb c then 0 ≤ slack c i ∧ max (1 - 1.00002 * (c2 c i - ce c i)) 0 * zt c 2 i ≤ slack c i * nd i ∧ c2 c i + ce c i ≤ om c i else zt c 2 i ≤ gP c i * nd i
  have := nd0 (nb c)
  --> this : 0 ≤ nd (nb c)
  have l0 : 0 < l := by linarith [(lpos F hc).1]
  have BC : 0 < ‖B-C‖ := by linarith
  have d : ContDiff ℝ 1 fun x : Space => th c (‖x-C‖^2) := ContDiff.comp (g:=th c) (contDiff_one_iff_deriv.2 ⟨fun x => (dth c x).differentiableAt,by rw [funext fun x => (dth c x).deriv]; unfold ts; fun_prop⟩) ((contDiff_id.sub contDiff_const).norm_sq ℝ)
  have L := ims (U:=fun x => VV c 0 ‖x-A‖+VV c 1 ‖x-B‖+VV c 2 ‖x-C‖-ka c) d (single F hc C d.sin fun x => (cut F hc c0 (norm_nonneg _)).1) (pair F hc e G d.cos fun _ => cos_sq_le_one _) (by
    --> ⊢ ∀ᵐ (x : Space), VV c 0 ‖x - A‖ + VV c 1 ‖x - B‖ + VV c 2 ‖x - C‖ - ka c + ‖fderiv ℝ (fun x => th c (‖x - C‖ ^ 2)) x‖ ^ 2 / 2 ≤ sin (th c (‖x - C‖ ^ 2)) ^ 2 * (WC c ‖x - C‖ - ka c) + cos (th c (‖x - C‖ ^ 2)) ^ 2 * (VV c 0 ‖x - A‖ + VV c 1 ‖x - B‖ + gP c (ix ‖x - C‖) - ka c)
    filter_upwards [ae_off C] with x h
    --> x : Space;  h : 0 < ‖x - C‖
    have D : HasFDerivAt (fun x : Space => th c (‖x-C‖^2)) _ x := (dth c _).comp_hasFDerivAt x ((hasFDerivAt_id x).sub_const C).norm_sq
    --> D : HasFDerivAt (fun x => th c (‖x - C‖ ^ 2)) (-ts c (‖x - C‖ ^ 2) • 2 • (innerSL ℝ) (id x - C) ∘SL ContinuousLinearMap.id ℝ Space) x
    have : ‖fderiv ℝ (fun x : Space => th c (‖x-C‖^2)) x‖^2 = 4*(‖x-C‖*ts c (‖x-C‖^2))^2 := by
      rw [D.fderiv,ContinuousLinearMap.comp_id,norm_smul,RCLike.norm_nsmul ℝ,innerSL_apply_norm]; simp [mul_pow]; /-> ⊢ ts c (‖x - C‖ ^ 2) ^ 2 * (2 ^ 2 * ‖x - C‖ ^ 2) = 4 * (‖x - C‖ ^ 2 * ts c (‖x - C‖ ^ 2) ^ 2) -/ ring
    rw [this,cos_sq']; /-> ⊢ … + 4 * (‖x - C‖ * ts c (‖x - C‖ ^ 2)) ^ 2 / 2 ≤ … + (1 - sin (th c (‖x - C‖ ^ 2)) ^ 2) * … -/ linarith [(cut F hc c0 h.le).2 _ _ h (g5.trans (tri x A C)) (g3.trans (tri x B C))])
  --> L : LB (1 / 2) (fun x => VV c 0 ‖x - A‖ + VV c 1 ‖x - B‖ + VV c 2 ‖x - C‖ - ka c) (fun x => 1) (be c 2 * TJ c 2 / lc c + ((lb c - l) * (be c 0 * TJ c 0) + (l - la c) * (be c 1 * TJ c 1)) / (lb c - la c) / l)
  have I (t) (h : t < 3) := Vint (zf_c c t) (B:=zf c t 0) fun r k => by rw [abs_of_nonneg (zf0 F hc h _)]; /-> t : ℕ;  h : t < 3;  r : ℝ;  k : 0 ≤ r  ⊢ zf c t r ≤ zf c t 0 -/ exact zfa F hc h k
  --> I : ∀ t < 3, ∀ (A : Space), Integrable (fun x => zf c t ‖x - A‖ / ‖x - A‖ * ga 1 x) volume
  refine fun ψ d K N P => many d K N P L ?_ (onsager F hc (by linarith) BC (by linarith)) ?_ F.f12.2.2.2.2.2
  --> ψ : Cf 35 → ℝ;  d : ContDiff ℝ 1 ψ;  K : HasCompactSupport ψ;  N : ∫ (x : Cf 35), ψ x ^ 2 = 1
  --> P : Pauli 18 ψ
  --> ⊢ Integrable (fun x => (VV c 0 ‖x - A‖ + VV c 1 ‖x - B‖ + VV c 2 ‖x - C‖ - ka c) * ga 1 x) volume
  · simp only [sub_mul,add_mul]; /-> ⊢ Integrable (fun x => VV c 0 ‖x - A‖ * ga 1 x + VV c 1 ‖x - B‖ * ga 1 x + VV c 2 ‖x - C‖ * ga 1 x - ka c * ga 1 x) volume -/ exact (((I 0 (by omega) A).add (I 1 (by omega) B)).add (I 2 (by omega) C)).sub ((ga_i one_pos).i.const_mul _)
  --> ψ : Cf 35 → ℝ;  d : ContDiff ℝ 1 ψ;  K : HasCompactSupport ψ;  N : ∫ (x : Cf 35), ψ x ^ 2 = 1
  --> P : Pauli 18 ψ
  --> ⊢ target ≤ YY c 0 1 ‖A - B‖ / ‖A - B‖ + YY c 1 2 ‖B - C‖ / ‖B - C‖ - 35 * (mm c + ka c) - SE c 0 - SE c 1 - SE c 2 - 2 * (be c 2 * TJ c 2 / lc c + ((lb c - l) * (be c 0 * TJ c 0) + (l - la c) * (be c 1 * TJ c 1)) / (lb c - la c) / l)
  have a : (if fl c = 1 then YY c 1 2 (db c)/db c else 0) ≤ YY c 1 2 ‖B-C‖/‖B-C‖ := by
    have := YY0 F hc (t:=1) (u:=2) (by omega) (by omega) ‖B-C‖
    --> this : 0 ≤ YY c 1 2 ‖B - C‖
    split_ifs with f; exact div_le_div₀ this (YYa F hc (by omega) (by omega) (g4 f)) BC (g4 f); /-> f : ¬fl c = 1  ⊢ 0 ≤ YY c 1 2 ‖B - C‖ / ‖B - C‖ -/ positivity
  obtain ⟨i,hi,i1,i2⟩ : ∃ i < 500, lt c i ≤ l ∧ l ≤ lt c (i+1) := by
    by_contra! n
    --> n : ∀ i < 500, lt c i ≤ l → lt c (i + 1) < l  ⊢ False
    have : ∀ i ≤ 499, lt c i ≤ l := fun i h => by
      --> i : ℕ;  h : i ≤ 499  ⊢ lt c i ≤ l
      induction i with
      --> h : 0 ≤ 499  ⊢ lt c 0 ≤ l
      | zero => simp [lt]; /-> ⊢ la c ≤ l -/ linarith
      --> j : i ≤ 499 → lt c i ≤ l;  h : i + 1 ≤ 499  ⊢ lt c (i + 1) ≤ l
      | succ i j => exact (n i (by omega) (j (by omega))).le
    have := n 499 (by omega) (this _ le_rfl); norm_num [lt] at this; /-> this : lb c < l -/ linarith
  have H := (F.f11 c hc).resolve_left c0 i hi
  --> H : 0 ≤ YY c 0 1 (2 * lt c (i + 1)) / 2 + min (EL c (lt c i)) (EL c (lt c (i + 1)))
  have m : min (EL c (lt c i)) (EL c (lt c (i+1))) ≤ EL c l := by
    have e (x) : EL c x = EL c l+(EL c 1-EL c 0)*(x-l) := by unfold EL; ring
    rcases le_total 0 (EL c 1-EL c 0) with h|h
    --> h : 0 ≤ EL c 1 - EL c 0
    · apply min_le_of_left_le; rw [e (lt _ _)]; /-> ⊢ EL c l + (EL c 1 - EL c 0) * (lt c i - l) ≤ EL c l -/ nlinarith only [h,i1]
    --> h : EL c 1 - EL c 0 ≤ 0
    · apply min_le_of_right_le; rw [e (lt _ _)]; /-> ⊢ EL c l + (EL c 1 - EL c 0) * (lt c (i + 1) - l) ≤ EL c l -/ nlinarith only [h,i2]
  have Y := YYa F hc (t:=0) (u:=1) (by omega) (by omega) (show 2*l ≤ 2*lt c (i+1) by linarith)
  --> Y : YY c 0 1 (2 * lt c (i + 1)) ≤ YY c 0 1 (2 * l)
  have H : 0 ≤ (YY c 0 1 (2*l)/2+EL c l)/l := div_nonneg (by linarith) l0.le
  rw [add_div,EL,sub_div,mul_div_cancel_right₀ _ l0.ne',CC] at H
  --> H : 0 ≤ YY c 0 1 (2 * l) / 2 / l + ((if fl c = 1 then YY c 1 2 (db c) / db c else 0) - 35 * (mm c + ka c) - SE c 0 - SE c 1 - SE c 2 - 2 * (be c 2 * TJ c 2 / lc c) - target - 2 * (((lb c - l) * (be c 0 * TJ c 0) + (l - la c) * (be c 1 * TJ c 1)) / (lb c - la c)) / l)
  rw [e]; /-> ⊢ target ≤ YY c 0 1 (2 * l) / (2 * l) + YY c 1 2 ‖B - C‖ / ‖B - C‖ - 35 * (mm c + ka c) - SE c 0 - SE c 1 - SE c 2 - … -/ linear_combination H+a
end
lemma near (F : Facts) {A B C} (h : target ≤ EN+uu 8 19 8 A B C) : Low (Pot 8 19 8 A B C) := by
  obtain ⟨hc,z,n,o,_,t⟩ := F.f12
  --> hc : 0 < nc;  z : 35 ≤ zc0 0 2;  n : nb 0 = 32768;  o : 1 ≤ om 0 32767;  left✝ : bp 0 = 0
  --> t : target ≤ 0
  have S (A) : LB (1/2) (fun x => 35/‖x-A‖-ka 0) (fun _ => 1) _ := (single F hc A contDiff_const fun x => by simpa using o.trans (oma F hc (ix1 _) le_rfl)).mono le_rfl rfl (.of_forall fun x => by
    --> h : target ≤ EN + uu 8 19 8 A✝ B C;  x : Space  ⊢ 35 / ‖x - A‖ - ka 0 ≤ WC 0 ‖x - A‖ - ka 0
    rw [WC,if_pos (by have := ix1 ‖x-A‖; omega),VV]
    --> ⊢ 35 / ‖x - A‖ - ka 0 ≤ 1.00002 * (zf 0 2 ‖x - A‖ / ‖x - A‖) + gC 0 (ix ‖x - A‖) - ka 0
    have : 35 ≤ 1.00002*zf 0 2 ‖x-A‖ := by linarith [zfl F hc (t:=2) (by omega) ‖x-A‖]
    linear_combination gC0 F hc (ix1 ‖x-A‖)+this/‖x-A‖)
  --> S : ∀ (A : Space), LB (1 / 2) (fun x => 35 / ‖x - A‖ - ka 0) (fun x => 1) (be 0 2 * TJ 0 2 / lc 0)
  have L : LB (1/2) (fun x => vv 8 19 8 A B C x-ka 0) (fun _ => 1) (be 0 2*TJ 0 2/lc 0) := ((((S A).mul (8/35) (by norm_num)).add ((S B).mul (19/35) (by norm_num))).add ((S C).mul (8/35) (by norm_num))).mono (by norm_num) (by ring) (.of_forall fun x => le_of_eq (by unfold vv; /-> x : Space  ⊢ 8 / ‖x - A‖ + 19 / ‖x - B‖ + 8 / ‖x - C‖ - ka 0 = 8 / 35 * (35 / ‖x - A‖ - ka 0) + 19 / 35 * (35 / ‖x - B‖ - ka 0) + 8 / 35 * (35 / ‖x - C‖ - ka 0) -/ ring))
  --> L : LB (1 / 2) (fun x => vv 8 19 8 A B C x - ka 0) (fun x => 1) (be 0 2 * TJ 0 2 / lc 0)
  have I (z : ℝ) := Vint (z:=fun _ => z) continuous_const fun _ _ => le_rfl
  --> I : ∀ (z : ℝ) (A : Space), Integrable (fun x => z / ‖x - A‖ * ga 1 x) volume
  refine fun ψ d K N P => many (C:=uu 8 19 8 A B C-35*ka 0) d K N P L ?_ (.of_forall fun x => ?_) (by unfold EN at h; linarith) t
  --> ψ : Cf 35 → ℝ;  d : ContDiff ℝ 1 ψ;  K : HasCompactSupport ψ;  N : ∫ (x : Cf 35), ψ x ^ 2 = 1
  --> P : Pauli 18 ψ  ⊢ Integrable (fun x => (vv 8 19 8 A B C x - ka 0) * ga 1 x) volume
  · simp only [vv,sub_mul,add_mul]; /-> ⊢ Integrable (fun x => 8 / ‖x - A‖ * ga 1 x + 19 / ‖x - B‖ * ga 1 x + 8 / ‖x - C‖ * ga 1 x - ka 0 * ga 1 x) volume -/ exact (((I 8 A).add (I 19 B)).add (I 8 C)).sub ((ga_i one_pos).i.const_mul _)
  --> ψ : Cf 35 → ℝ;  d : ContDiff ℝ 1 ψ;  K : HasCompactSupport ψ;  N : ∫ (x : Cf 35), ψ x ^ 2 = 1
  --> P : Pauli 18 ψ;  x : Cf (34 + 1)
  --> ⊢ uu 8 19 8 A B C - 35 * ka 0 - ∑ i, (vv 8 19 8 A B C (x i) - ka 0) ≤ Pot 8 19 8 A B C x
  have : 0 ≤ ∑ i, ∑ j, 1/‖x i-x j‖ := by positivity
  simp only [Pot,Finset.sum_sub_distrib,Finset.sum_const,Finset.card_univ,Fintype.card_fin,nsmul_eq_mul,Nat.reduceAdd,Nat.cast_ofNat]; /-> ⊢ uu 8 19 8 A B C - 35 * ka 0 - (∑ x_1, vv 8 19 8 A B C (x x_1) - 35 * ka 0) ≤ 1 / 2 * ∑ i, ∑ j, 1 / ‖x i - x j‖ - ∑ x_1, vv 8 19 8 A B C (x x_1) + uu 8 19 8 A B C -/ linarith
lemma pot1 (a b c A B C) : Pot a b c A B C = Pot b a c B A C := by funext x; simp only [Pot,vv,uu,add_comm (a/_),norm_sub_rev B A]; /-> x : Cf 35  ⊢ 1 / 2 * ∑ i, ∑ j, 1 / ‖x i - x j‖ - ∑ i, (b / ‖x i - B‖ + a / ‖x i - A‖ + c / ‖x i - C‖) + (a * b / ‖A - B‖ + b * c / ‖B - C‖ + a * c / ‖A - C‖) = 1 / 2 * ∑ i, ∑ j, 1 / ‖x i - x j‖ - ∑ i, (b / ‖x i - B‖ + a / ‖x i - A‖ + c / ‖x i - C‖) + (b * a / ‖A - B‖ + a * c / ‖A - C‖ + b * c / ‖B - C‖) -/ ring
lemma pot2 (a b c A B C) : Pot a b c A B C = Pot a c b A C B := by funext x; simp only [Pot,vv,uu,add_right_comm _ (b/_),norm_sub_rev C B]; /-> x : Cf 35  ⊢ 1 / 2 * ∑ i, ∑ j, 1 / ‖x i - x j‖ - ∑ i, (a / ‖x i - A‖ + c / ‖x i - C‖ + b / ‖x i - B‖) + (a * b / ‖A - B‖ + b * c / ‖B - C‖ + a * c / ‖A - C‖) = 1 / 2 * ∑ i, ∑ j, 1 / ‖x i - x j‖ - ∑ i, (a / ‖x i - A‖ + c / ‖x i - C‖ + b / ‖x i - B‖) + (a * c / ‖A - C‖ + c * b / ‖B - C‖ + a * b / ‖A - B‖) -/ ring
lemma low (F : Facts) {p} (h1 : p ≠ NK) (h2 : p ≠ NX) : Low (Pot 8 19 8 p NK NX) := by
  have H (r : ℝ) (h : 0 < r) : ∃ i < nbp0+1, bp i ≤ r ∧ (i < nbp0 → r ≤ bp (i+1)) := by
    induction nbp0 with
    --> ⊢ ∃ i < 0 + 1, bp i ≤ r ∧ (i < 0 → r ≤ bp (i + 1))
    | zero => exact ⟨0,by omega,by linarith [F.f12.2.2.2.2.1],by simp⟩
    | succ n i =>
      --> n : ℕ;  i : ∃ i < n + 1, bp i ≤ r ∧ (i < n → r ≤ bp (i + 1))
      --> ⊢ ∃ i < n + 1 + 1, bp i ≤ r ∧ (i < n + 1 → r ≤ bp (i + 1))
      obtain ⟨i,a,b,c⟩ := i
      --> i : ℕ;  a : i < n + 1;  b : bp i ≤ r;  c : i < n → r ≤ bp (i + 1)
      by_cases k : bp (n+1) ≤ r
      --> k : bp (n + 1) ≤ r
      · exact ⟨n+1,by omega,k,by simp⟩
      --> k : ¬bp (n + 1) ≤ r
      · exact ⟨i,by omega,b,by grind⟩
  have r1 := norm_sub_pos_iff.2 h1; have r2 := norm_sub_pos_iff.2 h2
  --> r1 : 0 < ‖p - NK‖;  r2 : 0 < ‖p - NX‖
  obtain ⟨i,hi,i1,i2⟩ := H _ r1; obtain ⟨j,hj,j1,j2⟩ := H _ r2
  --> i : ℕ;  hi : i < nbp0 + 1;  i1 : bp i ≤ ‖p - NK‖;  i2 : i < nbp0 → ‖p - NK‖ ≤ bp (i + 1);  j : ℕ
  --> hj : j < nbp0 + 1;  j1 : bp j ≤ ‖p - NX‖;  j2 : j < nbp0 → ‖p - NX‖ ≤ bp (j + 1)
  rcases F.f13 i hi j hj with h|⟨a,b,h⟩|⟨a,h⟩|⟨a,h⟩
  --> h : okc (cover i j) i j = 1
  · generalize cover i j = c at h
    --> c : ℕ;  h : okc c i j = 1
    have O {i j} {A C : Space} (h : okb c i j = 1) (i1 : bp i ≤ ‖p-A‖) (i2 : i < nbp0 → ‖p-A‖ ≤ bp (i+1)) (j1 : bp j ≤ ‖p-C‖) (j2 : j < nbp0 → ‖p-C‖ ≤ bp (j+1)) (e : ‖A-C‖ = 4.058) : Geo c A p C := by
      obtain ⟨a,b,d,f,g,k⟩ := (Ne.ite_eq_left_iff one_ne_zero).1 h
      --> a : i < nbp0;  b : 2 * la c ≤ bp i;  d : bp (i + 1) ≤ 2 * lb c;  f : dd c ≤ bp j
      --> g : fl c ≠ 1 ∨ j < nbp0 ∧ bp (j + 1) ≤ db c;  k : dA c ≤ 4.058
      rw [Geo,norm_sub_rev A p,e]
      --> ⊢ 2 * la c ≤ ‖p - A‖ ∧ ‖p - A‖ ≤ 2 * lb c ∧ dd c ≤ ‖p - C‖ ∧ (fl c = 1 → ‖p - C‖ ≤ db c) ∧ dA c ≤ 4.058
      exact ⟨b.trans i1,(i2 a).trans d,f.trans j1,fun h => (j2 (g.neg_resolve_left h).1).trans (g.neg_resolve_left h).2,k⟩
    obtain ⟨c0,hc,z1,⟨z0,z2,h⟩|⟨z0,z2,h⟩|⟨z0,z2,a,b,f,d,e⟩⟩ := (Ne.ite_eq_left_iff one_ne_zero).1 h
    --> c0 : 0 < c;  hc : c < nc;  z1 : ZN c 1 = 8;  z0 : ZN c 0 = 19;  z2 : ZN c 2 = 8;  h : okb c i j = 1
    · rw [pot1]; /-> ⊢ Low (Pot 19 8 8 NK p NX) -/ simpa [z0,z1,z2] using caseL F hc c0.ne' (O h i1 i2 j1 j2 KO)
    --> c0 : 0 < c;  hc : c < nc;  z1 : ZN c 1 = 8;  z0 : ZN c 0 = 8;  z2 : ZN c 2 = 19;  h : okb c j i = 1
    · rw [pot2,pot1]; /-> ⊢ Low (Pot 8 8 19 NX p NK) -/ simpa [z0,z1,z2] using caseL F hc c0.ne' (O h j1 j2 i1 i2 (by rw [norm_sub_rev,KO]))
    --> c0 : 0 < c;  hc : c < nc;  z1 : ZN c 1 = 8;  z0 : ZN c 0 = 19;  z2 : ZN c 2 = 8;  a : 2 * la c ≤ 4.058
    --> b : 4.058 ≤ 2 * lb c;  f : fl c ≠ 1;  d : dA c ≤ bp i;  e : dd c ≤ bp j
    · rw [pot1,pot2]; /-> ⊢ Low (Pot 19 8 8 NK NX p) -/ simpa [z0,z1,z2] using caseL F hc c0.ne' (A:=NK) (B:=NX) (C:=p) ⟨by rwa [KO],by rwa [KO],by rw [norm_sub_rev]; linarith,fun h => (f h).elim,by rw [norm_sub_rev]; /-> ⊢ dA c ≤ ‖p - NK‖ -/ linarith⟩
  --> a : i < nbp0;  b : j < nbp0;  h : bp (i + 1) + bp (j + 1) < 4.058
  · linarith [i2 a,j2 b,tri p NK NX,KO]
  --> a : i < nbp0;  h : target ≤ EN + 152 / bp (i + 1)
  · refine near F (h.trans ?_); unfold uu; gcongr _+?_
    --> ⊢ 152 / bp (i + 1) ≤ 8 * 19 / ‖p - NK‖ + 19 * 8 / ‖NK - NX‖ + 8 * 8 / ‖p - NX‖
    exact le_add_of_le_of_nonneg (le_add_of_le_of_nonneg (div_le_div₀ (by norm_num) (by norm_num) r1 (i2 a)) (by positivity)) (by positivity)
  --> a : j < nbp0;  h : target ≤ EN + 64 / bp (j + 1)
  · refine near F (h.trans ?_); unfold uu; gcongr _+?_
    --> ⊢ 64 / bp (j + 1) ≤ 8 * 19 / ‖p - NK‖ + 19 * 8 / ‖NK - NX‖ + 8 * 8 / ‖p - NX‖
    exact le_add_of_nonneg_of_le (by positivity) (div_le_div₀ (by norm_num) (by norm_num) r2 (j2 a))
lemma lowS (F : Facts) {p} (h : ∀ n ∈ nuclei, p ≠ n.2) : target ∈ lowerBounds ((molecule 35 18 ((8,p)::nuclei)).energy '' {ψ | (molecule 35 18 ((8,p)::nuclei)).IsState ψ}) := by
  rintro _ ⟨ψ,⟨a,b,c,d⟩,rfl⟩
  --> ψ : (Fin 35 → Space) → ℝ;  a : ContDiff ℝ (↑⊤) ψ;  b : HasCompactSupport ψ
  --> c : (molecule 35 18 ((8, p) :: nuclei)).Allowed ψ;  d : ∫ (x : Fin 35 → Space), ψ x ^ 2 = 1
  --> ⊢ target ≤ (molecule 35 18 ((8, p) :: nuclei)).energy ψ
  simp only [Particles.energy,pot_e]
  --> ⊢ target ≤ ∫ (x : Fin 35 → Space), kinetic (molecule 35 18 ((8, p) :: nuclei)).mass ψ x + Pot 8 19 8 p NK NX x * ψ x ^ 2
  exact low F (h (19,NK) (.head _)) (h (8,NX) (.tail _ (.head _))) ψ (a.of_le (by simp)) b d c
lemma both (F : Facts) : target ≤ quantity ∧ ∀ p, (∀ n ∈ nuclei, p ≠ n.2) → ∀ ψ, (molecule 35 18 ((8,p)::nuclei)).IsState ψ → quantity ≤ (molecule 35 18 ((8,p)::nuclei)).energy ψ := by
  have t := F.f12.2.2.2.2.2
  --> t : target ≤ 0
  have H : target ∈ lowerBounds ((fun p => (molecule 35 18 ((8, p) :: nuclei)).groundEnergy) '' {p | ∀ n ∈ nuclei, p ≠ n.2}) := by
    rintro _ ⟨p,h,rfl⟩; /-> p : Space;  h : p ∈ {p | ∀ n ∈ nuclei, p ≠ n.2}  ⊢ target ≤ (fun p => (molecule 35 18 ((8, p) :: nuclei)).groundEnergy) p -/ exact Real.le_sInf (lowS F h) t
  exact ⟨Real.le_sInf H t,fun p h ψ k => (csInf_le ⟨_,H⟩ ⟨p,h,rfl⟩).trans (csInf_le ⟨_,lowS F h⟩ ⟨ψ,k,rfl⟩)⟩
section
variable {n : ℕ}
abbrev Pm (n : ℕ) := Equiv.Perm (Fin n)
def SG (n : ℕ) : Finset (Pm n) := {σ | ∀ i, (σ i).1 < 18 ↔ i.1 < 18}
lemma mSG {σ : Pm n} : σ ∈ SG n ↔ ∀ i, (σ i).1 < 18 ↔ i.1 < 18 := by simp [SG]
def sn (σ : Pm n) : ℝ := (Equiv.Perm.sign σ : ℤ)
lemma sn2 (σ : Pm n) : sn σ*sn σ = 1 := by rcases Int.units_eq_one_or (Equiv.Perm.sign σ) with h|h <;> simp [sn,h]
lemma snw (σ : Pm n) {i j} (h : i ≠ j) : sn (σ*Equiv.swap i j) = -sn σ := by simp [sn,h]
lemma SGw {σ : Pm n} (h : σ ∈ SG n) (i j) : σ*Equiv.swap i j ∈ SG n ↔ (i.1 < 18 ↔ j.1 < 18) := by
  rw [mSG] at *; simp only [Equiv.Perm.mul_apply,h]
  --> h : ∀ (i : Fin n), ↑(σ i) < 18 ↔ ↑i < 18
  --> ⊢ (∀ (i_1 : Fin n), ↑((Equiv.swap i j) i_1) < 18 ↔ ↑i_1 < 18) ↔ (↑i < 18 ↔ ↑j < 18)
  exact ⟨fun k => by simpa using k j,fun k a => by grind⟩
def Sl (φ : Fin n → Space → ℝ) (x : Cf n) := ∑ σ ∈ SG n, sn σ*∏ k, φ (σ k) (x k)
lemma SlP (φ : Fin n → Space → ℝ) : Pauli 18 (Sl φ) := by
  intro i j e s x
  --> i j : Fin n;  e : i ≠ j;  s : ↑i < 18 ↔ ↑j < 18;  x : Fin n → Space
  --> ⊢ Sl φ (x ∘ ⇑(Equiv.swap i j)) = -Sl φ x
  rw [Sl,Sl,← Finset.sum_neg_distrib]
  --> ⊢ ∑ σ ∈ SG n, sn σ * ∏ k, φ (σ k) ((x ∘ ⇑(Equiv.swap i j)) k) = ∑ x_1 ∈ SG n, -(sn x_1 * ∏ k, φ (x_1 k) (x k))
  refine Finset.sum_equiv (Equiv.mulRight (Equiv.swap i j)) (fun σ => ⟨fun h => (SGw h i j).2 s,fun h => by simpa using (SGw h i j).2 s⟩) fun σ _ => ?_
  --> σ : Pm n;  x✝ : σ ∈ SG n
  --> ⊢ … = -(sn ((Equiv.mulRight (Equiv.swap i j)) σ) * ∏ k, φ (((Equiv.mulRight (Equiv.swap i j)) σ) k) (x k))
  rw [← Equiv.prod_comp (Equiv.swap i j)]; /-> ⊢ sn σ * ∏ i_1, φ (σ ((Equiv.swap i j) i_1)) ((x ∘ ⇑(Equiv.swap i j)) ((Equiv.swap i j) i_1)) = … -/ simp [snw σ e]
def ON (φ : Fin n → Space → ℝ) := ∀ a b : Fin n, (a.1 < 18 ↔ b.1 < 18) → HI (fun x => φ a x*φ b x) (if a=b then 1 else 0)
lemma ON.s {φ : Fin n → Space → ℝ} (o : ON φ) {σ τ} (h : σ ∈ SG n) (k : τ ∈ SG n) (i) : HI (fun x => φ (σ i) x*φ (τ i) x) (if σ i=τ i then 1 else 0) := o _ _ ((mSG.1 h i).trans (mSG.1 k i).symm)
lemma Sl0 {φ : Fin n → Space → ℝ} (o : ON φ) : HI (fun x => Sl φ x^2) (SG n).card := by
  refine (HI.sum fun σ h => HI.sum fun τ k => (HI.pi (o.s (σ:=σ) (τ:=τ) h k)).mul (sn σ*sn τ)).to (fun x => by simp only [Sl,sq_lin,Finset.prod_mul_distrib]) ?_
  --> ⊢ ↑(SG n).card = ∑ i ∈ SG n, ∑ i_1 ∈ SG n, sn i * sn i_1 * ∏ i_2, if i i_2 = i_1 i_2 then 1 else 0
  rw [Finset.cast_card]; refine Finset.sum_congr rfl fun σ h => ?_
  --> σ : Pm n;  h : σ ∈ SG n  ⊢ 1 = ∑ i ∈ SG n, sn σ * sn i * ∏ i_1, if σ i_1 = i i_1 then 1 else 0
  simp [Fintype.prod_boole,← Equiv.ext_iff,h,sn2]
def Si (φ u : Fin (n+1) → Space → ℝ) (i) (x : Cf (n+1)) := ∑ σ ∈ SG (n+1), sn σ*(u (σ i) (x i)*∏ k, φ (σ (Fin.succAbove i k)) (x (Fin.succAbove i k)))
lemma Sie (φ : Fin (n+1) → Space → ℝ) (i x) : Sl φ x = Si φ φ i x := by simp only [Sl,Si,Fin.prod_univ_succAbove _ i]
lemma Sl1 {φ : Fin (n+1) → Space → ℝ} (o : ON φ) {m} (u : Fin m → Fin (n+1) → Space → ℝ) (w : Space → ℝ) {h : Fin (n+1) → Fin (n+1) → ℝ} (H : ∀ a b, HI (fun x => ∑ k, u k a x*u k b x*w x) (h a b)) :
    HI (fun x => ∑ i, ∑ k, Si φ (u k) i x^2*w (x i)) ((SG (n+1)).card*∑ a, h a a) := by
  refine (HI.sum (s:=.univ) (a:=fun i => ∑ σ ∈ SG (n+1), h (σ i) (σ i)) fun i _ => ?_).to (fun _ => rfl) (by rw [Finset.sum_comm]; /-> ⊢ ↑(SG (n + 1)).card * ∑ a, h a a = ∑ y ∈ SG (n + 1), ∑ x, h (y x) (y x) -/ simp [Equiv.sum_comp _ fun a => h a a])
  --> i : Fin (n + 1);  x✝ : i ∈ Finset.univ
  --> ⊢ HI (fun x => ∑ k, Si φ (u k) i x ^ 2 * w (x i)) (∑ σ ∈ SG (n + 1), h (σ i) (σ i))
  refine (HI.sum fun σ h => HI.sum fun τ k => ((H (σ i) (τ i)).one i fun j => o.s (σ:=σ) (τ:=τ) h k (i.succAbove j)).mul (sn σ*sn τ)).to (fun x => ?_) (Finset.sum_congr rfl fun σ h => ?_)
  --> x : Cf (n + 1)
  --> ⊢ ∑ k, Si φ (u k) i x ^ 2 * w (x i) = ∑ i_1 ∈ SG (n + 1), ∑ i_2 ∈ SG (n + 1), sn i_1 * sn i_2 * ((∑ k, u k (i_1 i) (x i) * u k (i_2 i) (x i) * w (x i)) * ∏ k, φ (i_1 (i.succAbove k)) (x (i.succAbove k)) * φ (i_2 (i.succAbove k)) (x (i.succAbove k)))
  · simp only [Si,sq_lin,Finset.prod_mul_distrib,Finset.sum_mul,Finset.mul_sum]; symm; rw [Finset.sum_comm_cycle]; congr! 3; ring
  --> H : ∀ (a b : Fin (n + 1)), HI (fun x => ∑ k, u k a x * u k b x * w x) (h✝ a b);  σ : Pm (n + 1)
  --> h : σ ∈ SG (n + 1)
  --> ⊢ h✝ (σ i) (σ i) = ∑ i_1 ∈ SG (n + 1), sn σ * sn i_1 * (h✝ (σ i) (i_1 i) * ∏ i_2, if σ (i.succAbove i_2) = i_1 (i.succAbove i_2) then 1 else 0)
  have e (τ : Pm (n+1)) : (∀ j, σ (i.succAbove j) = τ (i.succAbove j)) ↔ σ = τ := ⟨fun k => by
    --> τ : Pm (n + 1);  k : ∀ (j : Fin n), σ (i.succAbove j) = τ (i.succAbove j)  ⊢ σ = τ
    have k (a) (e : a ≠ i) : σ a = τ a := by obtain ⟨j,rfl⟩ := Fin.exists_succAbove_eq e; /-> j : Fin n;  e : i.succAbove j ≠ i  ⊢ σ (i.succAbove j) = τ (i.succAbove j) -/ exact k j
    obtain ⟨b,hb⟩ := τ.surjective (σ i)
    --> b : Fin (n + 1);  hb : τ b = σ i
    have := σ.injective.eq_iff (a:=b) (b:=i)
    --> this : σ b = σ i ↔ b = i
    refine Equiv.ext fun a => ?_; grind,by rintro rfl; /-> ⊢ ∀ (j : Fin n), σ (i.succAbove j) = σ (i.succAbove j) -/ simp⟩
  simp [Fintype.prod_boole,e,h,sn2]
lemma Sl2 {φ : Fin (n+2) → Space → ℝ} (o : ON φ) {J : Fin (n+2) → Fin (n+2) → Fin (n+2) → Fin (n+2) → ℝ} (H : ∀ a b c d, HI (fun z : Space×Space => φ a z.1*φ b z.1*(φ c z.2*φ d z.2*(1/‖z.1-z.2‖))) (J a b c d)) :
    HI (fun x => ∑ i, ∑ j, 1/‖x i-x j‖*Sl φ x^2) ((SG (n+2)).card*∑ a, ∑ b, (J a a b b-if (a.1 < 18 ↔ b.1 < 18) then J a b b a else 0)) := by
  let G (a b : Fin (n+2)) := J a a b b-if (a.1 < 18 ↔ b.1 < 18) then J a b b a else 0
  refine (HI.sum (s:=.univ) fun i _ => HI.sum (s:=.univ) (a:=fun j => ∑ σ ∈ SG (n+2), G (σ i) (σ j)) fun j _ => ?_).to (fun _ => rfl) (by
    --> ⊢ ↑(SG (n + 2)).card * … = ∑ i, ∑ i_1, ∑ σ ∈ SG (n + 2), G (σ i) (σ i_1)
    rw [Finset.sum_comm_cycle]; simp only [Equiv.sum_comp _ (G _),Equiv.sum_comp _ fun a => ∑ b, G a b,Finset.sum_const,nsmul_eq_mul]; /-> ⊢ … = ↑(SG (n + 2)).card * ∑ i, ∑ b, G i b -/ rfl)
  --> i : Fin (n + 2);  x✝¹ : i ∈ Finset.univ;  j : Fin (n + 2);  x✝ : j ∈ Finset.univ
  --> ⊢ HI (fun x => 1 / ‖x i - x j‖ * Sl φ x ^ 2) (∑ σ ∈ SG (n + 2), G (σ i) (σ j))
  rcases eq_or_ne j i with rfl|ne
  --> ⊢ HI (fun x => 1 / ‖x j - x j‖ * Sl φ x ^ 2) (∑ σ ∈ SG (n + 2), G (σ j) (σ j))
  · constructor <;> simp [G]
  --> ne : j ≠ i
  obtain ⟨l,hl⟩ := Fin.exists_succAbove_eq ne
  --> l : Fin (n + 1);  hl : i.succAbove l = j
  refine (HI.sum fun σ h => HI.sum fun τ k => ((H (σ i) (τ i) (σ j) (τ j)).two i l fun j => o.s (σ:=σ) (τ:=τ) h k (i.succAbove (l.succAbove j))).mul (sn σ*sn τ)).to (fun x => ?_) (Finset.sum_congr rfl fun σ h => ?_)
  --> x : Cf (n + 2)  ⊢ (long)
  · simp only [Sl,sq_lin,Finset.prod_mul_distrib,Finset.mul_sum,Fin.prod_univ_succAbove _ i,Fin.prod_univ_succAbove _ l,hl]; congr! 2; /-> x✝¹ : Pm (n + 2);  a✝¹ : x✝¹ ∈ SG (n + 2);  x✝ : Pm (n + 2);  a✝ : x✝ ∈ SG (n + 2)  ⊢ (long) -/ ring
  --> σ : Pm (n + 2);  h : σ ∈ SG (n + 2)
  --> ⊢ G (σ i) (σ j) = ∑ i_1 ∈ SG (n + 2), sn σ * sn i_1 * (J (σ i) (i_1 i) (σ j) (i_1 j) * ∏ i_2, if σ (i.succAbove (l.succAbove i_2)) = i_1 (i.succAbove (l.succAbove i_2)) then 1 else 0)
  have e (τ : Pm (n+2)) : (∀ j, σ (i.succAbove (l.succAbove j)) = τ (i.succAbove (l.succAbove j))) ↔ τ = σ ∨ τ = σ*Equiv.swap i j := ⟨fun k => by
    --> τ : Pm (n + 2);  k : ∀ (j : Fin n), σ (i.succAbove (l.succAbove j)) = τ (i.succAbove (l.succAbove j))
    --> ⊢ τ = σ ∨ τ = σ * Equiv.swap i j
    have k (a) (e : a ≠ i) (f : a ≠ j) : σ a = τ a := by
      obtain ⟨b,rfl⟩ := Fin.exists_succAbove_eq e
      --> b : Fin (n + 1);  e : i.succAbove b ≠ i;  f : i.succAbove b ≠ j
      --> ⊢ σ (i.succAbove b) = τ (i.succAbove b)
      obtain ⟨c,rfl⟩ := Fin.exists_succAbove_eq (x:=b) (y:=l) (by rintro rfl; /-> hl : i.succAbove b = j;  k : ∀ (j : Fin n), σ (i.succAbove (b.succAbove j)) = τ (i.succAbove (b.succAbove j))  ⊢ False -/ exact f hl)
      --> c : Fin n;  e : i.succAbove (l.succAbove c) ≠ i;  f : i.succAbove (l.succAbove c) ≠ j
      --> ⊢ σ (i.succAbove (l.succAbove c)) = τ (i.succAbove (l.succAbove c))
      exact k c
    clear * - k ne
    obtain ⟨b,hb⟩ := τ.surjective (σ i); obtain ⟨c,hc⟩ := τ.surjective (σ j)
    --> b : Fin (n + 2);  hb : τ b = σ i;  c : Fin (n + 2);  hc : τ c = σ j
    have := σ.injective.eq_iff (a:=b) (b:=i); have := σ.injective.eq_iff (a:=c) (b:=j); have := σ.injective.eq_iff (a:=j) (b:=i)
    --> this✝¹ : σ b = σ i ↔ b = i;  this✝ : σ c = σ j ↔ c = j;  this : σ j = σ i ↔ j = i
    by_cases b = i
    --> h✝ : b = i
    · left; refine Equiv.ext fun a => ?_; /-> a : Fin (n + 2)  ⊢ τ a = σ a -/ grind
    --> h✝ : ¬b = i
    · right; refine Equiv.ext fun a => ?_; rw [Equiv.Perm.mul_apply]; grind,by rintro (rfl|rfl) <;> simp [← hl,Equiv.swap_apply_def]⟩
  have nw : σ*Equiv.swap i j ≠ σ := by simpa using ne.symm
  have e' (τ) : (if τ = σ ∨ τ = σ*Equiv.swap i j then 1 else 0 : ℝ) = (if τ = σ then 1 else 0)+if τ = σ*Equiv.swap i j then 1 else 0 := by clear * - nw; grind
  simp only [Fintype.prod_boole,e,e',mul_add,Finset.sum_add_distrib]
  --> ⊢ G (σ i) (σ j) = ∑ x ∈ SG (n + 2), sn σ * sn x * (J (σ i) (x i) (σ j) (x j) * if x = σ then 1 else 0) + ∑ x ∈ SG (n + 2), sn σ * sn x * (J (σ i) (x i) (σ j) (x j) * if x = σ * Equiv.swap i j then 1 else 0)
  simp [h,sn2,SGw h,snw σ ne.symm,G,mSG.1 h]; /-> ⊢ (J (σ i) (σ i) (σ j) (σ j) - if ↑i < 18 ↔ ↑j < 18 then J (σ i) (σ j) (σ j) (σ i) else 0) = J (σ i) (σ i) (σ j) (σ j) + if ↑i < 18 ↔ ↑j < 18 then -J (σ i) (σ j) (σ j) (σ i) else 0 -/ split_ifs <;> ring
lemma Sld {φ u : Fin (n+1) → Space → ℝ} {v : Space} (D : Differentiable ℝ (Sl φ)) (d : ∀ a x, HasDerivAt (fun t : ℝ => φ a (x+t•v)) (u a x) 0) (i x) : fderiv ℝ (Sl φ) x (Pi.single i v) = Si φ u i x := by
  refine HasDerivAt.unique ((D x).hasFDerivAt.hasLineDerivAt _) ?_
  --> ⊢ HasDerivAt (fun t => Sl φ (x + t • Pi.single i v)) (Si φ u i x) 0
  simp only [Sie φ i,Si]; simp only [Pi.add_apply,Pi.smul_apply,Pi.single_eq_same,Pi.single_eq_of_ne (Fin.succAbove_ne _ _),smul_zero,add_zero]
  --> ⊢ HasDerivAt (fun t => ∑ x_1 ∈ SG (n + 1), sn x_1 * (φ (x_1 i) (x i + t • v) * ∏ x_2, φ (x_1 (i.succAbove x_2)) (x (i.succAbove x_2)))) (∑ σ ∈ SG (n + 1), sn σ * (u (σ i) (x i) * ∏ k, φ (σ (i.succAbove k)) (x (i.succAbove k)))) 0
  exact HasDerivAt.fun_sum fun σ _ => ((d _ _).mul_const _).const_mul _
lemma homog {V : Cf n → ℝ} {B} (H : ∀ ψ, ContDiff ℝ (⊤:ℕ∞) ψ → HasCompactSupport ψ → Pauli 18 ψ → ∫ x, ψ x^2 = 1 → B ≤ ∫ x, (kinetic (fun _ => 1) ψ x+V x*ψ x^2))
    {ψ} (d : ContDiff ℝ (⊤:ℕ∞) ψ) (K : HasCompactSupport ψ) (P : Pauli 18 ψ) (N : 0 < ∫ x, ψ x^2) : B*∫ x, ψ x^2 ≤ ∫ x, (kinetic (fun _ => 1) ψ x+V x*ψ x^2) := by
  obtain ⟨c,e⟩ : ∃ c : ℝ, c^2 = (∫ x, ψ x^2)⁻¹ := ⟨_,sq_sqrt (by positivity)⟩
  have := H (fun x => c*ψ x) (contDiff_const.mul d) K.mul_left (fun i j a b x => by simp [P i j a b x]) (by simp only [mul_pow,integral_const_mul,e,inv_mul_cancel₀ N.ne'])
  --> this : B ≤ ∫ (x : Fin n → Space), kinetic (fun x => 1) (fun x => c * ψ x) x + V x * (c * ψ x) ^ 2
  rw [← le_inv_mul_iff₀' N,← e,← integral_const_mul]; refine this.trans_eq ?_
  --> ⊢ ∫ (x : Fin n → Space), kinetic (fun x => 1) (fun x => c * ψ x) x + V x * (c * ψ x) ^ 2 = ∫ (a : Fin n → Space), c ^ 2 * (kinetic (fun x => 1) ψ a + V a * ψ a ^ 2)
  congr; ext x; simp [kinetic,fderiv_const_mul (d.differentiable (by simp) x),mul_pow,mul_div_assoc,← Finset.mul_sum]; /-> x : Fin n → Space  ⊢ c ^ 2 * ∑ i, ∑ i_1, (fderiv ℝ ψ x) (Pi.single i (EuclideanSpace.single i_1 1)) ^ 2 / 2 + V x * (c ^ 2 * ψ x ^ 2) = c ^ 2 * (∑ x_1, ∑ x_2, (fderiv ℝ ψ x) (Pi.single x_1 (EuclideanSpace.single x_2 1)) ^ 2 / 2 + V x * ψ x ^ 2) -/ ring
lemma cutoff {V : Cf n → ℝ} {B} (H : ∀ ψ, ContDiff ℝ (⊤:ℕ∞) ψ → HasCompactSupport ψ → Pauli 18 ψ → ∫ x, ψ x^2 = 1 → B ≤ ∫ x, (kinetic (fun _ => 1) ψ x+V x*ψ x^2))
    {ψ : Cf n → ℝ} (d : ContDiff ℝ (⊤:ℕ∞) ψ) (P : Pauli 18 ψ) {N T U} (N0 : 0 < N) (hN : HI (fun x => ψ x^2) N) (hT : HI (kinetic (fun _ => 1) ψ) T) (hV : HI (fun x => V x*ψ x^2) U) : B*N ≤ T+U := by
  obtain ⟨χ,dχ,K,o,S⟩ : ∃ χ : Cf n → ℝ, ContDiff ℝ (⊤:ℕ∞) χ ∧ HasCompactSupport χ ∧ χ 0 = 1 ∧ ∀ (σ : Pm n) x, χ (x ∘ σ) = χ x := by
    let b : ContDiffBump (0:Space) := default
    refine ⟨fun x => ∏ i, b (x i),contDiff_prod fun i _ => b.contDiff.comp (by fun_prop),.intro (isCompact_univ_pi fun _ => b.hasCompactSupport) fun x h => ?_,by simp [b.one_of_mem_closedBall (Metric.mem_closedBall_self b.rIn_pos.le)],fun σ x => Equiv.prod_comp σ fun i => b (x i)⟩
    --> x : Cf n;  h : x ∉ univ.pi fun x => tsupport ↑b  ⊢ ∏ i, ↑b (x i) = 0
    simp at h; obtain ⟨i,h⟩ := h; /-> i : Fin n;  h : x i ∉ tsupport ↑b -/ exact Finset.prod_eq_zero (Finset.mem_univ i) (image_eq_zero_of_notMem_tsupport h)
  have C (u : Cf n → ℝ) {f : Cf n → ℝ} (I : Integrable f) (c : Continuous u) (z : ∀ x, χ x = 0 → fderiv ℝ χ x = 0 → u x = 0) : ∃ g : ℝ → ℝ, Continuous g ∧ ∀ t : ℝ, HI (fun x => u (t•x)*f x) (g t) := by
    obtain ⟨M,h⟩ := c.bounded_above_of_compact_support (.intro K fun x h => z x (image_eq_zero_of_notMem_tsupport h) (fderiv_of_notMem_tsupport ℝ h))
    --> M : ℝ;  h : ∀ (x : Cf n), ‖u x‖ ≤ M
    have J (t : ℝ) : Integrable fun x => u (t•x)*f x := I.bdd_mul (Continuous.aestronglyMeasurable (by fun_prop)) (.of_forall fun _ => h _)
    exact ⟨fun t => ∫ x, u (t•x)*f x,continuous_of_dominated (fun t => (J t).1) (fun t => .of_forall fun x => by rw [norm_mul]; gcongr; apply h) (I.norm.const_mul M) (.of_forall fun x => by fun_prop),fun t => ⟨J t,rfl⟩⟩
  have c1 := d.continuous; have c2 := dχ.continuous
  --> c1 : Continuous ψ;  c2 : Continuous χ
  have c3 := d.continuous_fderiv (by simp); have c4 := dχ.continuous_fderiv (by simp)
  --> c3 : Continuous (fderiv ℝ ψ);  c4 : Continuous (fderiv ℝ χ)
  let e (i : Fin n) (k : Fin 3) : Cf n := Pi.single i (EuclideanSpace.single k 1)
  have I (i k) : Integrable fun x => ψ x*fderiv ℝ ψ x (e i k) := (hN.add hT).i.mono' (Continuous.aestronglyMeasurable (by fun_prop)) (.of_forall fun x => by
    --> i : Fin n;  k : Fin 3;  x : Cf n
    --> ⊢ ‖ψ x * (fderiv ℝ ψ x) (e i k)‖ ≤ ψ x ^ 2 + kinetic (fun x => 1) ψ x
    have : fderiv ℝ ψ x (e i k)^2/(2*1) ≤ kinetic (fun _ => 1) ψ x := by
      rw [kinetic,← Fintype.sum_prod_type']; /-> ⊢ … ≤ ∑ x_1, (fderiv ℝ ψ x) (Pi.single x_1.1 (EuclideanSpace.single x_1.2 1)) ^ 2 / (2 * 1) -/ exact Finset.single_le_sum (f:=fun p : Fin n×Fin 3 => fderiv ℝ ψ x (e p.1 p.2)^2/(2*1)) (fun _ _ => by positivity) (Finset.mem_univ (i,k))
    --> this : (fderiv ℝ ψ x) (e i k) ^ 2 / (2 * 1) ≤ kinetic (fun x => 1) ψ x
    rw [norm_eq_abs,abs_le]; /-> ⊢ -(ψ x ^ 2 + kinetic (fun x => 1) ψ x) ≤ ψ x * (fderiv ℝ ψ x) (e i k) ∧ ψ x * (fderiv ℝ ψ x) (e i k) ≤ ψ x ^ 2 + kinetic (fun x => 1) ψ x -/ constructor <;> linarith [sq_nonneg (ψ x+fderiv ℝ ψ x (e i k)),sq_nonneg (ψ x-fderiv ℝ ψ x (e i k)),sq_nonneg (ψ x)])
  obtain ⟨g,cg,hg⟩ := C (fun x => χ x^2) hN.i (by fun_prop) (by simp +contextual)
  --> g : ℝ → ℝ;  cg : Continuous g;  hg : ∀ (t : ℝ), HI (fun x => χ (t • x) ^ 2 * ψ x ^ 2) (g t)
  obtain ⟨h,ch,hh⟩ := C (fun x => χ x^2) (hT.add hV).i (by fun_prop) (by simp +contextual)
  --> h : ℝ → ℝ;  ch : Continuous h
  --> hh : ∀ (t : ℝ), HI (fun x => χ (t • x) ^ 2 * (kinetic (fun x => 1) ψ x + V x * ψ x ^ 2)) (h t)
  choose a ca ha using fun i k => C (fun x => χ x*fderiv ℝ χ x (e i k)) (I i k) (by fun_prop) (by simp +contextual)
  --> a : Fin n → Fin 3 → ℝ → ℝ;  ca : ∀ (i : Fin n) (k : Fin 3), Continuous (a i k)
  --> ha : ∀ (i : Fin n) (k : Fin 3) (t : ℝ), HI (fun x => χ (t • x) * (fderiv ℝ χ (t • x)) (e i k) * (ψ x * (fderiv ℝ ψ x) (e i k))) (a i k t)
  choose b cb hb using fun i k => C (fun x => fderiv ℝ χ x (e i k)^2/2) hN.i (by fun_prop) (by simp +contextual)
  --> b : Fin n → Fin 3 → ℝ → ℝ;  cb : ∀ (i : Fin n) (k : Fin 3), Continuous (b i k)
  --> hb : ∀ (i : Fin n) (k : Fin 3) (t : ℝ), HI (fun x => (fderiv ℝ χ (t • x)) (e i k) ^ 2 / 2 * ψ x ^ 2) (b i k t)
  have g0 : g 0 = N := by simp [← (hg 0).e,o,hN.e]
  have h0 : h 0 = T+U := by simp [← (hh 0).e,o,(hT.add hV).e]
  have cE : Continuous fun t => h t+∑ i, ∑ k, (t*a i k t+t^2*b i k t) := by fun_prop
  have := le_of_tendsto_of_tendsto (b:=nhdsWithin 0 {0}ᶜ) (((cg.tendsto 0).const_mul B).mono_left nhdsWithin_le_nhds) ((cE.tendsto 0).mono_left nhdsWithin_le_nhds) (by
    --> ⊢ (fun x => B * g x) ≤ᶠ[nhdsWithin 0 {0}ᶜ] fun t => h t + ∑ i, ∑ k, (t * a i k t + t ^ 2 * b i k t)
    filter_upwards [self_mem_nhdsWithin,nhdsWithin_le_nhds ((cg.tendsto 0).eventually_const_lt (g0 ▸ N0))] with t t0 p
    --> t : ℝ;  t0 : t ∈ {0}ᶜ;  p : 0 < g t  ⊢ B * g t ≤ h t + ∑ i, ∑ k, (t * a i k t + t ^ 2 * b i k t)
    have := homog H (ψ:=fun x => χ (t•x)*ψ x) ((dχ.comp (contDiff_const_smul t)).mul d) (K.comp_smul t0).mul_right (fun i j a b x => by
      --> ca : ∀ (i : Fin n) (k : Fin 3), Continuous (a✝ i k)
      --> ha : ∀ (i : Fin n) (k : Fin 3) (t : ℝ), HI … (a✝ i k t)
      --> cb : ∀ (i : Fin n) (k : Fin 3), Continuous (b✝ i k)
      --> hb : ∀ (i : Fin n) (k : Fin 3) (t : ℝ), HI (fun x => (fderiv ℝ χ (t • x)) (e i k) ^ 2 / 2 * ψ x ^ 2) (b✝ i k t)
      --> cE : Continuous fun t => h t + ∑ i, ∑ k, (t * a✝ i k t + t ^ 2 * b✝ i k t);  i j : Fin n;  a : i ≠ j
      --> b : ↑i < 18 ↔ ↑j < 18;  x : Fin n → Space
      --> ⊢ (fun x => χ (t • x) * ψ x) (x ∘ ⇑(Equiv.swap i j)) = -(fun x => χ (t • x) * ψ x) x
      beta_reduce; rw [P i j a b x,← S (Equiv.swap i j) (t•x),mul_neg]; rfl) (by simpa only [mul_pow,(hg t).e] using p)
    --> this : B * ∫ (x : Fin n → Space), (χ (t • x) * ψ x) ^ 2 ≤ ∫ (x : Fin n → Space), kinetic (fun x => 1) (fun x => χ (t • x) * ψ x) x + V x * (χ (t • x) * ψ x) ^ 2
    simp only [mul_pow,(hg t).e] at this
    --> this : B * g t ≤ ∫ (x : Fin n → Space), … + V x * (χ (t • x) ^ 2 * ψ x ^ 2)
    refine this.trans_eq (((hh t).add (HI.sum fun i _ => HI.sum fun k _ => ((ha i k t).mul t).add ((hb i k t).mul (t^2)))).to (fun x => ?_) rfl).e
    --> x : Cf n
    --> ⊢ kinetic (fun x => 1) (fun x => χ (t • x) * ψ x) x + V x * (χ (t • x) ^ 2 * ψ x ^ 2) = χ (t • x) ^ 2 * (kinetic (fun x => 1) ψ x + V x * ψ x ^ 2) + ∑ i, ∑ i_1, (t * (χ (t • x) * (fderiv ℝ χ (t • x)) (e i i_1) * (ψ x * (fderiv ℝ ψ x) (e i i_1))) + t ^ 2 * ((fderiv ℝ χ (t • x)) (e i i_1) ^ 2 / 2 * ψ x ^ 2))
    have D : HasFDerivAt (fun x => χ (t•x)*ψ x) _ x := ((dχ.differentiable (by simp) (t•x)).hasFDerivAt.comp x ((hasFDerivAt_id x).const_smul t)).mul (d.differentiable (by simp) x).hasFDerivAt
    --> D : HasFDerivAt (fun x => χ (t • x) * ψ x) ((χ ∘ HSMul.hSMul t) x • fderiv ℝ ψ x + ψ x • fderiv ℝ χ (t • x) ∘SL (t • ContinuousLinearMap.id ℝ (Cf n))) x
    rw [mul_add,add_right_comm]; congr 1; swap; /-> ⊢ V x * (χ (t • x) ^ 2 * ψ x ^ 2) = χ (t • x) ^ 2 * (V x * ψ x ^ 2) -/ ring
    --> ⊢ … = χ (t • x) ^ 2 * kinetic (fun x => 1) ψ x + …
    simp only [kinetic,D.fderiv,Finset.mul_sum,← Finset.sum_add_distrib]; congr! 2; simp [e]; /-> x✝¹ : Fin n;  a✝¹ : x✝¹ ∈ Finset.univ;  x✝ : Fin 3;  a✝ : x✝ ∈ Finset.univ  ⊢ (long) -/ ring)
  --> this : B * g 0 ≤ h 0 + ∑ i, ∑ k, (0 * a i k 0 + 0 ^ 2 * b i k 0)
  simpa [g0,h0] using this
end
def gq (a : ℕ) : Space := !₂[gp a 0,gp a 1,gp a 2]
def gb (a : ℕ) (x : Space) := ga (gw a) (x-gq a)
def gm (a b : ℕ) : Space := !₂[pp a b 0,pp a b 1,pp a b 2]
def NP : Space := !₂[2.4,0,2.1]
lemma d2e (a b) : ‖gq a-gq b‖^2 = d2 a b := by simp [nsq,gq,d2,Finset.sum_range_succ]
lemma SSe (a b) : ga (gw a+gw b) (gq a-gq b) = SS a b := by rw [ga,d2e,SS]
lemma SSs (a b) : SS a b = SS b a := by simp only [SS,d2,add_comm (gw a),sub_sq_comm (gp a _)]
def bil (f : ℕ → ℕ → ℝ) (u v : ℕ → ℝ) := ∑ a ∈ rg ng, ∑ b ∈ rg ng, u a*v b*f a b
lemma bilm (u v f g : ℕ → ℝ) (w : ℝ) : (∑ a ∈ rg ng, u a*f a)*(∑ a ∈ rg ng, v a*g a)*w = bil (fun a b => f a*g b*w) u v := by
  rw [Finset.sum_mul_sum]; simp only [bil,Finset.sum_mul]; congr! 2; /-> x✝¹ : ℕ;  a✝¹ : x✝¹ ∈ rg ng;  x✝ : ℕ;  a✝ : x✝ ∈ rg ng  ⊢ u x✝¹ * f x✝¹ * (v x✝ * g x✝) * w = u x✝¹ * v x✝ * (f x✝¹ * g x✝ * w) -/ ring
lemma bilc (f u v) (w : ℝ) : w*bil f u v = bil (fun a b => w*f a b) u v := by simp only [bil,Finset.mul_sum]; congr! 2; /-> x✝¹ : ℕ;  a✝¹ : x✝¹ ∈ rg ng;  x✝ : ℕ;  a✝ : x✝ ∈ rg ng  ⊢ w * (u x✝¹ * v x✝ * f x✝¹ x✝) = u x✝¹ * v x✝ * (w * f x✝¹ x✝) -/ ring
lemma bilI {X : Type} [MeasureSpace X] {f : X → ℕ → ℕ → ℝ} {g : ℕ → ℕ → ℝ} (u v) (h : ∀ a < ng, ∀ b < ng, HI (fun x => f x a b) (g a b)) : HI (fun x => bil (f x) u v) (bil g u v) :=
  HI.sum fun a i => HI.sum fun b j => (h a (by simpa using i) b (by simpa using j)).mul _
lemma bils (u v) : bil SS u v = bil SS v u := by unfold bil; rw [Finset.sum_comm]; congr! 2; rw [SSs]; /-> x✝¹ : ℕ;  a✝¹ : x✝¹ ∈ rg ng;  x✝ : ℕ;  a✝ : x✝ ∈ rg ng  ⊢ u x✝ * v x✝¹ * SS x✝¹ x✝ = v x✝¹ * u x✝ * SS x✝¹ x✝ -/ ring
lemma GSo (F : Facts) (i) : i < 35 → ∀ j < i, gs i = gs j → bil SS (CO j) (CO i) = 0 := by
  have e (j i) : ∑ b ∈ rg ng, CO j b*SC i b = bil SS (CO j) (cf i) := by simp only [SC,bil,Finset.mul_sum]; congr! 2; /-> a✝¹ : x✝¹ ∈ rg ng;  a✝ : x✝ ∈ rg ng  ⊢ CO j x✝¹ * (SS x✝¹ x✝ * cf i x✝) = CO j x✝¹ * cf i x✝ * SS x✝¹ x✝ -/ ring
  have R (u i) : bil SS u (CO i) = bil SS u (cf i)-∑ j ∈ rg i, (if gs i=gs j then bil SS (CO j) (cf i)/bil SS (CO j) (cf j) else 0)*bil SS u (CO j) := by
    conv_lhs => unfold bil; enter [2,a,2,b]; rw [CO]
    --> ⊢ ∑ a ∈ rg ng, ∑ b ∈ rg ng, u a * (cf i b - ∑ j ∈ rg i, if gs i = gs j then ((∑ b ∈ rg ng, CO j b * SC i b) / ∑ b ∈ rg ng, CO j b * SC j b) * CO j b else 0) * SS a b = …
    simp only [e,bilc]; simp only [mul_sub,sub_mul,Finset.sum_sub_distrib,Finset.mul_sum,Finset.sum_mul]; congr 1
    --> ⊢ ∑ x ∈ rg ng, ∑ x_1 ∈ rg ng, ∑ i_1 ∈ rg i, (u x * if gs i = gs i_1 then bil SS (CO i_1) (cf i) / bil SS (CO i_1) (cf i_1) * CO i_1 x_1 else 0) * SS x x_1 = ∑ x ∈ rg i, bil (fun a b => (if gs i = gs x then bil SS (CO x) (cf i) / bil SS (CO x) (cf x) else 0) * SS a b) u (CO x)
    rw [Finset.sum_comm_cycle]; refine sc fun j _ => sc fun a _ => sc fun b _ => ?_
    --> j : ℕ;  x✝² : j < i;  a : ℕ;  x✝¹ : a < ng;  b : ℕ;  x✝ : b < ng
    --> ⊢ (u a * if gs i = gs j then bil SS (CO j) (cf i) / bil SS (CO j) (cf j) * CO j b else 0) * SS a b = u a * CO j b * (fun a b => (if gs i = gs j then bil SS (CO j) (cf i) / bil SS (CO j) (cf j) else 0) * SS a b) a b
    split_ifs <;> ring
  induction i using Nat.strong_induction_on with | _ i I
  --> I : ∀ m < i, m < 35 → ∀ j < m, gs m = gs j → bil SS (CO j) (CO m) = 0
  intro hi j hj s
  --> hi : i < 35;  j : ℕ;  hj : j < i;  s : gs i = gs j
  have n : bil SS (CO j) (cf j) = bil SS (CO j) (CO j) := by
    rw [R _ j,Finset.sum_eq_zero,sub_zero]; intro k h; split_ifs with t
    --> k : ℕ;  h : k ∈ rg j;  t : gs j = gs k
    --> ⊢ bil SS (CO k) (cf j) / bil SS (CO k) (cf k) * bil SS (CO j) (CO k) = 0
    · rw [bils (CO j) (CO k),I j hj (by omega) k (by simpa using h) t,mul_zero]
    --> k : ℕ;  h : k ∈ rg j;  t : ¬gs j = gs k  ⊢ 0 * bil SS (CO j) (CO k) = 0
    · simp
  have p : 0 < bil SS (CO j) (CO j) := (F.f14.2 j (by omega)).2
  rw [R,Finset.sum_eq_single_of_mem j (by simpa),if_pos s,n,div_mul_cancel₀ _ p.ne',sub_self]
  --> ⊢ ∀ b ∈ rg i, b ≠ j → (if gs i = gs b then bil SS (CO b) (cf i) / bil SS (CO b) (cf b) else 0) * bil SS (CO j) (CO b) = 0
  intro k h ne; rw [Finset.mem_range] at h; split_ifs with t; swap; /-> k : ℕ;  h : k < i;  ne : k ≠ j;  t : ¬gs i = gs k  ⊢ 0 * bil SS (CO j) (CO k) = 0 -/ simp
  --> k : ℕ;  h : k < i;  ne : k ≠ j;  t : gs i = gs k
  --> ⊢ bil SS (CO k) (cf i) / bil SS (CO k) (cf k) * bil SS (CO j) (CO k) = 0
  apply mul_eq_zero_of_right
  --> ⊢ bil SS (CO j) (CO k) = 0
  rcases ne.lt_or_gt with l|l
  --> l : k < j
  · rw [bils]; /-> ⊢ bil SS (CO k) (CO j) = 0 -/ exact I j hj (by omega) k l (by omega)
  --> l : j < k
  · exact I k h (by omega) j l (by omega)
def orb (i : Fin 35) (x : Space) := ∑ a ∈ rg ng, CN i a*gb a x
lemma tris (f : ℕ → ℕ → ℝ) (n) : ∑ c ∈ rg n, (∑ d ∈ rg c, (f c d+f d c)+f c c) = ∑ c ∈ rg n, ∑ d ∈ rg n, f c d := by
  induction n with
  --> ⊢ ∑ c ∈ rg 0, (∑ d ∈ rg c, (f c d + f d c) + f c c) = ∑ c ∈ rg 0, ∑ d ∈ rg 0, f c d
  | zero => rfl
  --> i : ∑ c ∈ rg n, (∑ d ∈ rg c, (f c d + f d c) + f c c) = ∑ c ∈ rg n, ∑ d ∈ rg n, f c d
  --> ⊢ ∑ c ∈ rg (n + 1), (∑ d ∈ rg c, (f c d + f d c) + f c c) = ∑ c ∈ rg (n + 1), ∑ d ∈ rg (n + 1), f c d
  | succ n i => rw [Finset.sum_range_succ,i]; simp only [Finset.sum_range_succ,Finset.sum_add_distrib]; /-> ⊢ ∑ c ∈ rg n, ∑ d ∈ rg n, f c d + (∑ x ∈ rg n, f n x + ∑ x ∈ rg n, f x n + f n n) = ∑ c ∈ rg n, ∑ d ∈ rg n, f c d + ∑ x ∈ rg n, f n x + (∑ x ∈ rg n, f x n + f n n) -/ ring
lemma E2e (a b) : E2 (max a b) (min a b) = ∑ c ∈ rg ng, ∑ d ∈ rg ng, EA a b c d := by
  have p (a b) : ps a b = ps b a := by unfold ps; /-> ⊢ gw a * gw b / (gw a + gw b) = gw b * gw a / (gw b + gw a) -/ ring
  have q (a b k) : pp a b k = pp b a k := by unfold pp; /-> ⊢ (gw b * gp a k + gw a * gp b k) / (gw a + gw b) = (gw a * gp b k + gw b * gp a k) / (gw b + gw a) -/ ring
  have r (t a b) : PP t a b = PP t b a := by simp only [PP,mul_comm]
  have e (a b c d) : EB a b c d = EA a b c d+EA a b d c := by simp only [EB,EA,ER,p d c,q d c,SSs d c]; /-> ⊢ SS a b * SS c d * HF (ps a b + ps c d) (∑ k ∈ rg 3, (pp a b k - pp c d k) ^ 2) * (GM a b c d + GM a b d c) = SS a b * SS c d * HF (ps a b + ps c d) (∑ k ∈ rg 3, (pp a b k - pp c d k) ^ 2) * GM a b c d + SS a b * SS c d * HF (ps a b + ps c d) (∑ k ∈ rg 3, (pp a b k - pp c d k) ^ 2) * GM a b d c -/ ring
  rw [E2,if_pos min_le_max]; simp only [e]; rw [tris]
  --> ⊢ ∑ c ∈ rg ng, ∑ d ∈ rg ng, EA (max a b) (min a b) c d = ∑ c ∈ rg ng, ∑ d ∈ rg ng, EA a b c d
  rcases le_total b a with h|h
  --> h : b ≤ a
  · simp [h]
  --> h : a ≤ b
  rw [max_eq_right h,min_eq_left h,Finset.sum_comm]; refine sc fun c _ => sc fun d _ => ?_
  --> c : ℕ;  x✝¹ : c < ng;  d : ℕ;  x✝ : d < ng  ⊢ EA b a d c = EA a b c d
  simp only [EA,ER,GM,PT,p d c,q d c,SSs d c,p b a,q b a,SSs b a,r _ b a,r _ d c]; /-> ⊢ SS a b * SS c d * HF (ps a b + ps c d) (∑ x ∈ rg 3, (pp a b x - pp c d x) ^ 2) * ((PP 0 a b + PP 1 a b) * (PP 0 c d + PP 1 c d) - PP 0 b c * PP 0 a d - PP 1 b c * PP 1 a d) = SS a b * SS c d * HF (ps a b + ps c d) (∑ x ∈ rg 3, (pp a b x - pp c d x) ^ 2) * ((PP 0 a b + PP 1 a b) * (PP 0 c d + PP 1 c d) - PP 0 a d * PP 0 b c - PP 1 a d * PP 1 b c) -/ ring
def sK (a b : ℕ) := SS a b*(3/(gw a+gw b)-2*d2 a b/(gw a+gw b)^2)
lemma upp (F : Facts) {B} (H : ∀ ψ, ContDiff ℝ (⊤:ℕ∞) ψ → HasCompactSupport ψ → Pauli 18 ψ → ∫ x, ψ x^2 = 1 → B ≤ ∫ x, (kinetic (fun _ => 1) ψ x+Pot 8 19 8 NP NK NX x*ψ x^2)) : B < upper := by
  have w := F.f14.1
  --> w : ∀ a < ng, 0 < gw a
  have g (i : Fin 35) := (F.f14.2 i i.2).1
  --> g : ∀ (i : Fin 35), gs ↑i = if ↑i < 18 then 0 else 1
  have p0 {a b} (h : a < ng) (k : b < ng) : 0 < ps a b := by have := w a h; have := w b k; unfold ps; /-> this✝ : 0 < gw a;  this : 0 < gw b  ⊢ 0 < gw a * gw b / (gw a + gw b) -/ positivity
  have M {a b} (h : a < ng) (k : b < ng) (x) : gb a x*gb b x = SS a b*ga (ps a b) (x-gm a b) := by
    rw [gb,gb,ga_m (w a h) (w b k),SSe]; congr 3; ext i; /-> i : Fin 3  ⊢ (mid (gw a) (gw b) (gq a) (gq b)).ofLp i = (gm a b).ofLp i -/ fin_cases i <;> simp [mid,gm,gq,pp] <;> ring
  have o : ON orb := fun i j s => by
    --> i j : Fin 35;  s : ↑i < 18 ↔ ↑j < 18  ⊢ HI (fun x => orb i x * orb j x) (if i = j then 1 else 0)
    refine (bilI (CN i) (CN j) fun a h b k => ga_v (w a h) (w b k) (gq a) (gq b)).to (fun x => by simpa only [mul_one,orb,gb] using bilm (CN i) (CN j) (gb · x) (gb · x) 1) ?_
    --> ⊢ (if i = j then 1 else 0) = bil (fun a b => ga (gw a + gw b) (gq a - gq b)) (CN ↑i) (CN ↑j)
    trans bil SS (CO i) (CO j)/(√(NO i)*√(NO j))
    swap; /-> ⊢ bil SS (CO ↑i) (CO ↑j) / (√(NO ↑i) * √(NO ↑j)) = … -/ (simp only [bil,SSe,CN,Finset.sum_div]; congr! 2; /-> x✝¹ : ℕ;  a✝¹ : x✝¹ ∈ rg ng;  x✝ : ℕ;  a✝ : x✝ ∈ rg ng  ⊢ CO (↑i) x✝¹ * CO (↑j) x✝ * SS x✝¹ x✝ / (√(NO ↑i) * √(NO ↑j)) = CO (↑i) x✝¹ / √(NO ↑i) * (CO (↑j) x✝ / √(NO ↑j)) * SS x✝¹ x✝ -/ ring)
    --> ⊢ (if i = j then 1 else 0) = bil SS (CO ↑i) (CO ↑j) / (√(NO ↑i) * √(NO ↑j))
    have s : gs i = gs j := by simp only [g,s]
    have n := (F.f14.2 i i.2).2
    --> n : 0 < NO ↑i
    rcases lt_trichotomy i j with h|rfl|h
    --> h : i < j
    · simp [h.ne,GSo F j j.2 i h s.symm]
    --> s✝ : ↑i < 18 ↔ ↑i < 18;  s : gs ↑i = gs ↑i
    --> ⊢ (if i = i then 1 else 0) = bil SS (CO ↑i) (CO ↑i) / (√(NO ↑i) * √(NO ↑i))
    · rw [if_pos rfl,mul_self_sqrt n.le]; /-> ⊢ 1 = bil SS (CO ↑i) (CO ↑i) / NO ↑i -/ exact (div_self n.ne').symm
    --> h : j < i
    · rw [bils]; /-> ⊢ (if i = j then 1 else 0) = bil SS (CO ↑j) (CO ↑i) / (√(NO ↑i) * √(NO ↑j)) -/ simp [h.ne',GSo F i i.2 j h s]
  have d : ContDiff ℝ (⊤:ℕ∞) (Sl orb) := ContDiff.sum fun σ _ => contDiff_const.mul (contDiff_prod fun k _ => ContDiff.sum fun a _ => contDiff_const.mul ((ga_s _).comp (by fun_prop)))
  let u (k : Fin 3) (i : Fin 35) (x : Space) := ∑ a ∈ rg ng, CN i a*dg (gw a) k (x-gq a)
  have D (k) := Sld (φ:=orb) (u:=u k) (v:=EuclideanSpace.single k 1) (d.differentiable (by simp)) fun i x => HasDerivAt.fun_sum fun a _ => (ga_d _ k _ x).const_mul _
  --> D : ∀ (k : Fin 3) (i : Fin (34 + 1)) (x : Cf (34 + 1)), (fderiv ℝ (Sl orb) x) (Pi.single i (EuclideanSpace.single k 1)) = Si orb (u k) i x
  have T := (Sl1 o u (fun _ => 2⁻¹) (h:=fun i j => bil sK (CN i) (CN j)) fun i j => (bilI (CN i) (CN j) fun a h b k => ga_k (w a h) (w b k) (gq a) (gq b)).to (fun x => by
    --> i j : Fin (34 + 1);  x : Space
    --> ⊢ ∑ k, u k i x * u k j x * 2⁻¹ = bil (fun a b => ∑ k, dg (gw a) k (x - gq a) * dg (gw b) k (x - gq b) / 2) (CN ↑i) (CN ↑j)
    simp only [u,bilm]; simp only [bil,Finset.mul_sum]; exact Finset.sum_comm_cycle.symm) (by simp only [SSe,d2e]; rfl)).to (g:=kinetic (fun _ => 1) (Sl orb)) (fun x => by simp only [kinetic,D,mul_one,div_eq_mul_inv]) rfl
  --> T : HI (kinetic (fun x => 1) (Sl orb)) (↑(SG (34 + 1)).card * ∑ a, bil sK (CN ↑a) (CN ↑a))
  have V := Sl1 o (fun _ : Fin 1 => orb) (vv 8 19 8 NP NK NX) (h:=fun i j => bil (fun a b => sK a b-H1 a b) (CN i) (CN j)) fun i j => by
    --> i j : Fin (34 + 1)
    --> ⊢ HI (fun x => ∑ k, orb i x * orb j x * vv 8 19 8 NP NK NX x) (bil (fun a b => sK a b - H1 a b) (CN ↑i) (CN ↑j))
    simp only [Fin.sum_univ_one,orb,bilm]; refine bilI _ _ fun a h b k => ?_
    --> a : ℕ;  h : a < ng;  b : ℕ;  k : b < ng
    --> ⊢ HI (fun x => gb a x * gb b x * vv 8 19 8 NP NK NX x) (sK a b - H1 a b)
    have C := Co_n (p0 h k) (gm a b)
    --> C : ∀ (b_1 : Space), HI (fun x => ga (ps a b) (x - gm a b) * (1 / ‖x - b_1‖)) (Co (ps a b) (gm a b - b_1))
    refine (((((C NP).mul 8).add ((C NK).mul 19)).add ((C NX).mul 8)).mul (SS a b)).to (fun x => by rw [M h k,vv]; ring) ?_
    --> ⊢ sK a b - H1 a b = SS a b * (8 * Co (ps a b) (gm a b - NP) + 19 * Co (ps a b) (gm a b - NK) + 8 * Co (ps a b) (gm a b - NX))
    simp [Co_f (p0 h k),nsq,sK,H1,VN,gm,NP,NK,NX]; ring
  --> V : HI (fun x => ∑ i, ∑ k, Si orb orb i x ^ 2 * vv 8 19 8 NP NK NX (x i)) (↑(SG (34 + 1)).card * ∑ a, bil (fun a b => sK a b - H1 a b) (CN ↑a) (CN ↑a))
  have J := Sl2 o (J:=fun i j k l => bil (fun a b => bil (ER a b) (CN k) (CN l)) (CN i) (CN j)) fun i j k l => by
    --> i j k l : Fin (33 + 2)
    --> ⊢ HI (fun z => orb i z.1 * orb j z.1 * (orb k z.2 * orb l z.2 * (1 / ‖z.1 - z.2‖))) (bil (fun a b => bil (ER a b) (CN ↑k) (CN ↑l)) (CN ↑i) (CN ↑j))
    simp only [orb,bilm]; refine bilI _ _ fun a h b k => ?_
    --> a : ℕ;  h : a < ng;  b : ℕ;  k : b < ng
    --> ⊢ HI (fun x => gb a x.1 * gb b x.1 * bil (fun a b => gb a x.2 * gb b x.2 * (1 / ‖x.1 - x.2‖)) (CN ↑k✝) (CN ↑l)) (bil (ER a b) (CN ↑k✝) (CN ↑l))
    simp only [bilc]; refine bilI _ _ fun c h' d k' => ?_
    --> c : ℕ;  h' : c < ng;  d : ℕ;  k' : d < ng
    --> ⊢ HI (fun x => gb a x.1 * gb b x.1 * (gb c x.2 * gb d x.2 * (1 / ‖x.1 - x.2‖))) (ER a b c d)
    refine ((ga_e (p0 h k) (p0 h' k') (gm a b) (gm c d)).mul (SS a b*SS c d)).to (fun z => by rw [M h k,M h' k']; ring) ?_
    --> ⊢ ER a b c d = SS a b * SS c d * Co (ps a b + ps c d) (gm a b - gm c d)
    simp [Co_f (add_pos (p0 h k) (p0 h' k')),nsq,ER,gm,Finset.sum_range_succ]
  --> J : HI (fun x => ∑ i, ∑ j, 1 / ‖x i - x j‖ * Sl orb x ^ 2) (↑(SG (33 + 2)).card * ∑ a, ∑ b, (bil (fun a b_1 => bil (ER a b_1) (CN ↑b) (CN ↑b)) (CN ↑a) (CN ↑a) - if ↑a < 18 ↔ ↑b < 18 then bil (fun a_1 b_1 => bil (ER a_1 b_1) (CN ↑b) (CN ↑a)) (CN ↑a) (CN ↑b) else 0))
  have N : (0:ℝ) < (SG 35).card := Nat.cast_pos.2 (Finset.card_pos.2 ⟨1,mSG.2 fun _ => Iff.rfl⟩)
  have C := cutoff H d (SlP _) N (Sl0 o) T ((((J.mul (1/2)).sub V).add ((Sl0 o).mul (uu 8 19 8 NP NK NX))).to (fun x => by simp only [Fin.sum_univ_one,← Sie,← Finset.sum_mul,← Finset.mul_sum,Pot]; ring) rfl)
  --> C : B * ↑(SG 35).card ≤ ↑(SG (34 + 1)).card * ∑ a, bil sK (CN ↑a) (CN ↑a) + (1 / 2 * (↑(SG (33 + 2)).card * ∑ a, ∑ b, (bil (fun a b_1 => bil (ER a b_1) (CN ↑b) (CN ↑b)) (CN ↑a) (CN ↑a) - if ↑a < 18 ↔ ↑b < 18 then bil (fun a_1 b_1 => bil (ER a_1 b_1) (CN ↑b) (CN ↑a)) (CN ↑a) (CN ↑b) else 0)) - ↑(SG (34 + 1)).card * ∑ a, bil (fun a b => sK a b - H1 a b) (CN ↑a) (CN ↑a) + uu 8 19 8 NP NK NX * ↑(SG 35).card)
  clear T V J D
  simp only [Nat.reduceAdd] at C
  --> C : B * ↑(SG 35).card ≤ ↑(SG 35).card * ∑ x, bil sK (CN ↑x) (CN ↑x) + (1 / 2 * (↑(SG 35).card * ∑ x, ∑ x_1, (bil (fun a b => bil (ER a b) (CN ↑x_1) (CN ↑x_1)) (CN ↑x) (CN ↑x) - if ↑x < 18 ↔ ↑x_1 < 18 then bil (fun a b => bil (ER a b) (CN ↑x_1) (CN ↑x)) (CN ↑x) (CN ↑x_1) else 0)) - ↑(SG 35).card * ∑ x, bil (fun a b => sK a b - H1 a b) (CN ↑x) (CN ↑x) + uu 8 19 8 NP NK NX * ↑(SG 35).card)
  generalize ((SG 35).card:ℝ) = n at N C
  --> n : ℝ;  N : 0 < n
  --> C : B * n ≤ n * ∑ x, bil sK (CN ↑x) (CN ↑x) + (1 / 2 * (n * …) - n * … + uu 8 19 8 NP NK NX * n)
  have pt (a b) : PT a b = ∑ i : Fin 35, CN i a*CN i b := by
    simp only [PT,PP,Finset.sum_range,← Finset.sum_add_distrib,g]; congr! 1 with i; /-> i : Fin 35;  a✝ : i ∈ Finset.univ  ⊢ ((if (if ↑i < 18 then 0 else 1) = 0 then CN (↑i) a * CN (↑i) b else 0) + if (if ↑i < 18 then 0 else 1) = 1 then CN (↑i) a * CN (↑i) b else 0) = CN (↑i) a * CN (↑i) b -/ by_cases h : i.1 < 18 <;> simp [h]
  have e1 : ∑ i : Fin 35, bil sK (CN i) (CN i)-∑ i : Fin 35, bil (fun a b => sK a b-H1 a b) (CN i) (CN i) = ∑ a ∈ rg ng, ∑ b ∈ rg ng, PT a b*H1 a b := by
    simp only [bil,← Finset.sum_sub_distrib,pt,Finset.sum_mul]; symm; rw [Finset.sum_comm_cycle]; congr! 3; /-> x✝² : Fin 35;  a✝² : x✝² ∈ Finset.univ;  x✝¹ : ℕ;  a✝¹ : x✝¹ ∈ rg ng;  x✝ : ℕ;  a✝ : x✝ ∈ rg ng  ⊢ CN (↑x✝²) x✝¹ * CN (↑x✝²) x✝ * H1 x✝¹ x✝ = CN (↑x✝²) x✝¹ * CN (↑x✝²) x✝ * sK x✝¹ x✝ - CN (↑x✝²) x✝¹ * CN (↑x✝²) x✝ * (sK x✝¹ x✝ - H1 x✝¹ x✝) -/ ring
  have e2 : ∑ i : Fin 35, ∑ j : Fin 35, (bil (fun a b => bil (ER a b) (CN j) (CN j)) (CN i) (CN i)-if (i.1 < 18 ↔ j.1 < 18) then bil (fun a b => bil (ER a b) (CN j) (CN i)) (CN i) (CN j) else 0) = ∑ a ∈ rg ng, ∑ b ∈ rg ng, E2 (max a b) (min a b) := by
    conv_lhs => enter [2,i,2,j,2]; rw [← boole_mul]
    --> ⊢ ∑ i, ∑ j, (… - (if ↑i < 18 ↔ ↑j < 18 then 1 else 0) * …) = …
    simp only [bil,E2e,Finset.mul_sum,← Finset.sum_sub_distrib]
    --> ⊢ ∑ x, ∑ x_1, ∑ x_2 ∈ rg ng, ∑ x_3 ∈ rg ng, ∑ x_4 ∈ rg ng, ∑ x_5 ∈ rg ng, (CN (↑x) x_2 * CN (↑x) x_3 * (CN (↑x_1) x_4 * CN (↑x_1) x_5 * ER x_2 x_3 x_4 x_5) - (if ↑x < 18 ↔ ↑x_1 < 18 then 1 else 0) * (CN (↑x) x_2 * CN (↑x_1) x_3 * (CN (↑x_1) x_4 * CN (↑x) x_5 * ER x_2 x_3 x_4 x_5))) = ∑ x ∈ rg ng, ∑ x_1 ∈ rg ng, ∑ c ∈ rg ng, ∑ d ∈ rg ng, EA x x_1 c d
    rw [sum4]; refine sc fun a _ => sc fun b _ => ?_
    --> a : ℕ;  x✝¹ : a < ng;  b : ℕ;  x✝ : b < ng
    --> ⊢ ∑ a_1, ∑ b_1, ∑ x ∈ rg ng, ∑ x_1 ∈ rg ng, (CN (↑a_1) a * CN (↑a_1) b * (CN (↑b_1) x * CN (↑b_1) x_1 * ER a b x x_1) - (if ↑a_1 < 18 ↔ ↑b_1 < 18 then 1 else 0) * (CN (↑a_1) a * CN (↑b_1) b * (CN (↑b_1) x * CN (↑a_1) x_1 * ER a b x x_1))) = ∑ c ∈ rg ng, ∑ d ∈ rg ng, EA a b c d
    rw [sum4]; refine sc fun c _ => sc fun d _ => ?_
    --> c : ℕ;  x✝¹ : c < ng;  d : ℕ;  x✝ : d < ng
    --> ⊢ ∑ a_1, ∑ b_1, (CN (↑a_1) a * CN (↑a_1) b * (CN (↑b_1) c * CN (↑b_1) d * ER a b c d) - … * (CN (↑a_1) a * CN (↑b_1) b * (CN (↑b_1) c * CN (↑a_1) d * ER a b c d))) = EA a b c d
    simp only [EA,GM,pt,PP,Finset.sum_range,Finset.sum_mul_sum,← Finset.sum_sub_distrib,g]; simp only [Finset.mul_sum]
    --> ⊢ … = ∑ x, ∑ i, ER a b c d * ((CN (↑x) a * CN (↑x) b * (CN (↑i) c * CN (↑i) d) - (if (if ↑x < 18 then 0 else 1) = 0 then CN (↑x) a * CN (↑x) d else 0) * if (if ↑i < 18 then 0 else 1) = 0 then CN (↑i) b * CN (↑i) c else 0) - (if (if ↑x < 18 then 0 else 1) = 1 then CN (↑x) a * CN (↑x) d else 0) * if (if ↑i < 18 then 0 else 1) = 1 then CN (↑i) b * CN (↑i) c else 0)
    refine Finset.sum_congr rfl fun i _ => Finset.sum_congr rfl fun j _ => ?_
    --> i : Fin 35;  x✝¹ : i ∈ Finset.univ;  j : Fin 35;  x✝ : j ∈ Finset.univ  ⊢ (long)
    by_cases h : i.1 < 18 <;> by_cases k : j.1 < 18 <;> simp [h,k] <;> ring
  have e3 : uu 8 19 8 NP NK NX = 152/√(2.4^2+3.302^2)+64/√(2.4^2+0.756^2)+152/4.058 := by
    rw [uu,KO,show ‖NP-NK‖ = √(2.4^2+3.302^2) by rw [nrm]; congr 1; simp [NP,NK]; norm_num,show ‖NP-NX‖ = √(2.4^2+0.756^2) by rw [nrm]; congr 1; simp [NP,NX]; norm_num]; /-> ⊢ 8 * 19 / √(2.4 ^ 2 + 3.302 ^ 2) + 19 * 8 / 4.058 + 8 * 8 / √(2.4 ^ 2 + 0.756 ^ 2) = … -/ ring
  have f := F.f15.1
  --> f : ∑ a ∈ rg ng, ∑ b ∈ rg ng, (PT a b * H1 a b + E2 (max a b) (min a b) / 2) + 152 / √(2.4 ^ 2 + 3.302 ^ 2) + 64 / √(2.4 ^ 2 + 0.756 ^ 2) + 152 / 4.058 < upper
  simp only [Finset.sum_add_distrib,← Finset.sum_div] at f
  --> f : ∑ x ∈ rg ng, ∑ x_1 ∈ rg ng, PT x x_1 * H1 x x_1 + (∑ i ∈ rg ng, ∑ i_1 ∈ rg ng, E2 (max i i_1) (min i i_1)) / 2 + 152 / √(2.4 ^ 2 + 3.302 ^ 2) + 64 / √(2.4 ^ 2 + 0.756 ^ 2) + 152 / 4.058 < upper
  refine lt_of_le_of_lt ?_ f
  --> ⊢ B ≤ ∑ x ∈ rg ng, ∑ x_1 ∈ rg ng, PT x x_1 * H1 x x_1 + (∑ i ∈ rg ng, ∑ i_1 ∈ rg ng, E2 (max i i_1) (min i i_1)) / 2 + 152 / √(2.4 ^ 2 + 3.302 ^ 2) + 64 / √(2.4 ^ 2 + 0.756 ^ 2) + 152 / 4.058
  apply le_of_mul_le_mul_left _ N
  --> ⊢ n * B ≤ n * (… + 152 / 4.058)
  linear_combination C+n*(e1+e2/2+e3)
end
theorem main : Facts → Claim (-807.632) ∧ ¬Claim (-748.772) := by
  intro F
  --> F : Facts
  obtain ⟨a,b⟩ := F.f15.2.1
  --> a : -807.632 ≤ target;  b : upper ≤ -748.772
  refine ⟨a.trans (both F).1, not_le.2 ((upp F fun ψ d K P N => ?_).trans_le b)⟩
  --> ψ : (Fin 35 → Space) → ℝ;  d : ContDiff ℝ (↑⊤) ψ;  K : HasCompactSupport ψ;  P : Pauli 18 ψ
  --> N : ∫ (x : Fin 35 → Space), ψ x ^ 2 = 1
  --> ⊢ quantity ≤ ∫ (x : Fin 35 → Space), kinetic (fun x => 1) ψ x + Pot 8 19 8 NP NK NX x * ψ x ^ 2
  have := (both F).2 NP (by simp [nuclei,NP]; norm_num) ψ ⟨d,K,P,N⟩
  --> this : quantity ≤ (molecule 35 18 ((8, NP) :: nuclei)).energy ψ
  simp only [Particles.energy,pot_e] at this
  --> this : quantity ≤ ∫ (x : Fin 35 → Space), kinetic ….mass ψ x + Pot 8 19 8 NP NK NX x * ψ x ^ 2
  exact this
```
